# Energy of the cluster BeLi₃He⁺: bounds proved in Lean

## Problem

I want rigorous lower and upper bounds on the ground-state energy of the cluster BeLi₃He⁺, in hartree. It has 14 electrons, whose total spin is free. The Hamiltonian is the nonrelativistic Coulomb one, with fixed point nuclei, and the energy includes their repulsion. The Lean file below gives their positions in bohr.

## Result

The exact value is between -40.7243 and -39.8585. The bounds differ by 2.1% of the size of the lower one.

## The claim in Lean 4

```lean
import Mathlib

open MeasureTheory

abbrev Space := EuclideanSpace ℝ (Fin 3)

/-- `N` quantum particles: their masses, their potential energy, and a condition on their wave function. -/
structure Particles (N : ℕ) where
  mass : Fin N → ℝ
  potential : (Fin N → Space) → ℝ
  Allowed : ((Fin N → Space) → ℝ) → Prop

def Particles.IsState {N : ℕ} (S : Particles N) (ψ : (Fin N → Space) → ℝ) : Prop :=
  ContDiff ℝ (⊤ : ℕ∞) ψ ∧ HasCompactSupport ψ ∧ S.Allowed ψ ∧ ∫ x, ψ x ^ 2 = 1

noncomputable def kinetic {N : ℕ} (mass : Fin N → ℝ) (ψ : (Fin N → Space) → ℝ)
    (x : Fin N → Space) : ℝ :=
  ∑ i, ∑ k, fderiv ℝ ψ x (Pi.single i (EuclideanSpace.single k 1)) ^ 2 / (2 * mass i)

noncomputable def Particles.energy {N : ℕ} (S : Particles N) (ψ : (Fin N → Space) → ℝ) : ℝ :=
  ∫ x, (kinetic S.mass ψ x + S.potential x * ψ x ^ 2)

noncomputable def Particles.groundEnergy {N : ℕ} (S : Particles N) : ℝ :=
  sInf (S.energy '' {ψ | S.IsState ψ})

/-- The Pauli principle for electrons, of which the first `up` have spin up and the rest spin down. -/
def Pauli {N : ℕ} (up : ℕ) (ψ : (Fin N → Space) → ℝ) : Prop :=
  ∀ i j : Fin N, i ≠ j → (i.val < up ↔ j.val < up) → ∀ x, ψ (x ∘ Equiv.swap i j) = -ψ x

/-- The Coulomb energy of electrons at `x`, among nuclei given as (charge, position). -/
noncomputable def coulomb {N : ℕ} (nuclei : List (ℝ × Space)) (x : Fin N → Space) : ℝ :=
  ∑ i, ((∑ j ∈ Finset.Iio i, 1 / ‖x i - x j‖) - (nuclei.map fun n => n.1 / ‖x i - n.2‖).sum)

/-- The Coulomb repulsion of the nuclei, with each pair counted once. -/
noncomputable def nuclearRepulsion : List (ℝ × Space) → ℝ
  | [] => 0
  | n :: rest => (rest.map fun m => n.1 * m.1 / ‖n.2 - m.2‖).sum + nuclearRepulsion rest

/-- `N` electrons, `up` of them with spin up, among fixed nuclei. -/
noncomputable def molecule (N up : ℕ) (nuclei : List (ℝ × Space)) : Particles N where
  mass _ := 1
  potential x := coulomb nuclei x + nuclearRepulsion nuclei
  Allowed := Pauli up

/-- The same particles, with a further condition on their wave function. -/
def Particles.restrict {N : ℕ} (S : Particles N) (P : ((Fin N → Space) → ℝ) → Prop) : Particles N :=
  { S with Allowed := fun ψ => S.Allowed ψ ∧ P ψ }

/-- The same particles, with `V` added to their potential energy. -/
def Particles.perturb {N : ℕ} (S : Particles N) (V : (Fin N → Space) → ℝ) : Particles N :=
  { S with potential := fun x => S.potential x + V x }

/-- The energy levels, by the min-max principle. They are counted from 0, with multiplicity. -/
noncomputable def Particles.level {N : ℕ} (S : Particles N) (k : ℕ) : ℝ :=
  sInf {E | ∃ ψ : Fin (k + 1) → (Fin N → Space) → ℝ, ∀ c : Fin (k + 1) → ℝ, ∑ a, c a ^ 2 = 1 →
    S.IsState (∑ a, c a • ψ a) ∧ S.energy (∑ a, c a • ψ a) ≤ E}

noncomputable def mean {N : ℕ} (f ψ : (Fin N → Space) → ℝ) : ℝ :=
  ∫ x, f x * ψ x ^ 2

/-- The value of `A` in the ground state, or its least value if there are several: the lower limit of
`A ψ` as the energy of `ψ` tends to the lowest. -/
noncomputable def Particles.groundValue {N : ℕ} (S : Particles N) (A : ((Fin N → Space) → ℝ) → ℝ) : ℝ :=
  sSup {a | ∃ ε > 0, ∀ ψ, S.IsState ψ → S.energy ψ ≤ S.groundEnergy + ε → a ≤ A ψ}

noncomputable def nuclei : List (ℝ × Space) :=
  [(4, !₂[0.996, -1.051, 0]), (3, !₂[-3.476, 1.378, 0]), (3, !₂[5.674, -0.747, 0]),
   (3, !₂[-3.208, -3.951, 0]), (2, !₂[-0.477, 7.082, 0])]

noncomputable def quantity : ℝ :=
  (molecule 14 7 nuclei).groundEnergy

def Claim (bound : ℝ) : Prop :=
  bound ≤ quantity
```

## Numerical facts

These assertions were checked in ball arithmetic. The proof assumes them, as the proposition `Facts` about exact real numbers, with their definitions in the namespace `Numerics`. A body of `...` stands for an array in the certificate.

```python
def rng(i: Nat, j: Nat, k: Nat) -> Nat: ...
def nuk(i: Nat) -> Nat: ...
def ix(i: Nat, j: Nat) -> Nat: ...
def fnn(i: Nat, j: Nat) -> Nat: ...
def gn(i: Nat) -> Nat: ...
def uA(i: Nat) -> Nat: ...
def uB(i: Nat) -> Nat: ...
def uid(i: Nat, j: Nat) -> Nat: ...
def pk(i: Nat) -> Nat: ...
def pA(i: Nat) -> Nat: ...
def pB(i: Nat) -> Nat: ...
def pid(i: Nat, j: Nat, k: Nat) -> Nat: ...
def vid(i: Nat, j: Nat) -> Nat: ...
def wid(i: Nat, j: Nat) -> Nat: ...
def gid(i: Nat) -> Nat: ...
def lev(i: Nat) -> Nat: ...
def ln(i: Nat) -> Nat: ...
def lx(i: Nat, j: Nat) -> Nat: ...
def cnt(i: Nat, j: Nat) -> Nat: ...
def sid(i: Nat, j: Nat, k: Nat) -> Nat: ...
def spc(i: Nat) -> Nat: ...
def mcn(i: Nat, j: Nat) -> Nat: ...
def mid(i: Nat, j: Nat, k: Nat) -> Nat: ...
def lid(i: Nat, j: Nat) -> Nat: ...
def xid(i: Nat, j: Nat, k: Nat, l: Nat) -> Nat: ...
def fk(i: Nat) -> Nat: ...
def fA(i: Nat) -> Nat: ...
def fp(i: Nat) -> Nat: ...
def fid(i: Nat, j: Nat, k: Nat) -> Nat: ...
def ue(i: Nat) -> Nat: ...
def sizes(i: Nat) -> Nat: ...
def fa0(i: Nat, j: Nat) -> Real: ...
def fc(i: Nat, j: Nat) -> Real: ...
def gc(i: Nat, j: Nat) -> Real: ...
def gx0(i: Nat, j: Nat) -> Real: ...
def g0(i: Nat) -> Real: ...
def eps(i: Nat) -> Real: ...
def va0(i: Nat) -> Real: ...
def vx(i: Nat, j: Nat) -> Real: ...
def nx(i: Nat, j: Nat) -> Real: ...
def sx(i: Nat, j: Nat, k: Nat) -> Real: ...
def sig(i: Nat, j: Nat) -> Real: ...
def la0(i: Nat) -> Real: ...
def lax(i: Nat, j: Nat) -> Real: ...
def lac(i: Nat) -> Real: ...
def le0(i: Nat) -> Real: ...
def LC(i: Nat, j: Nat, k: Nat) -> Real: ...
def Mv(i: Nat, j: Nat, k: Nat) -> Real: ...
def KD(i: Nat, j: Nat, k: Nat, l: Nat) -> Real: ...
def Y1(i: Nat, j: Nat, k: Nat) -> Real: ...
def Y3d(i: Nat, j: Nat, k: Nat) -> Real: ...
def lam(i: Nat) -> Real: ...
def kap(i: Nat) -> Real: ...
def sww(i: Nat) -> Real: ...
def FD(i: Nat, j: Nat) -> Real: ...
def ye(i: Nat) -> Real: ...
def X0(i: Nat, j: Nat) -> Real: ...
def X1(i: Nat, j: Nat) -> Real: ...
def X2(i: Nat, j: Nat) -> Real: ...
def Xr(i: Nat) -> Real: ...
def Xc(i: Nat) -> Real: ...
def uex(i: Nat) -> Real: ...
def ux(i: Nat, j: Nat) -> Real: ...
def O0(i: Nat, j: Nat) -> Real: ...
def gem(i: Nat, j: Nat) -> Real: ...
def par(i: Nat) -> Real: ...
nV = sizes(0)
nU = sizes(1)
nP = sizes(2)
n0 = sizes(3)
n1 = sizes(4)
nu = sizes(5)
nl = sizes(6)
Mu = sizes(7)
MM = sizes(8)
Mp = sizes(9)
nF = sizes(10)
ns = sizes(11)
no = sizes(12)
np = sizes(13)
nlf = sizes(14)
nb = sizes(15)
nE = sizes(16)
ng = sizes(17)
nr = sizes(18)
nW = sizes(19)
nZ = sizes(20)
nY = sizes(21)
nXa = sizes(22)
nXb = sizes(23)
v0 = par(0)
tau = par(1)
eta = par(2)
delta = par(3)
bgr = par(4)
gth = par(5)
eth = par(6)
PI = pi
def posv(x: Real) -> Real:
    return x if 0 < x else 1
def dd(i: Nat, j: Nat) -> Real:
    return 1 if i == j else 0
def wt(i: Nat, j: Nat) -> Real:
    return 1 if i == j else 2
def sc(x: Real) -> Real:
    return x / 1000
def Zn(A: Nat) -> Real:
    return 4 if A == 0 else 2 if A == 4 else 3
assert nx(0,0)==996 and nx(0,1)==-1051 and nx(1,0)==-3476 and nx(1,1)==1378 and nx(2,0)==5674 and nx(2,1)==-747 and nx(3,0)==-3208 and nx(3,1)==-3951 and nx(4,0)==-477 and nx(4,1)==7082 and all(nx(A,2)==0 for A in range(5))
def dn(A: Nat, B: Nat) -> Real:
    return sum((sc(nx(A,k))-sc(nx(B,k)))**2 for k in range(3))
ENN = sum(Zn(A)*Zn(B)/sqrt(dn(B,A)) for A in range(5) for B in range(A))
# Radial Gaussian sums: 0, 1 lie above 1/r; 2, 3 below it; 4 is the weight for the remainder.
def gx(f: Nat, t: Nat) -> Real:
    return abs(gx0(f,t))
def gb(f: Nat, x: Real, y: Real) -> Real:
    return sum(gc(f,t)*exp(-gx(f,t)*(y*y if 0 <= gc(f,t) else x*x)) for t in range(gn(f)))
@table(nr+1)
def rr(i: Nat) -> Real:
    return (exp(i/50000)-1)/1000000000
RR = rr(nr)
nw = gn(3)
assert all(0 <= gc(f,t) and 0 < gx(f,t) for f in range(4) for t in range(gn(f)))
assert all(0 <= eps(f) and 0 <= g0(f) and 1 <= g0(f)*RR and all(1 <= rr(i)*(g0(f)+gb(f,rr(i),rr(i+1)))+eps(f)/rr(i+1) for i in range(nr)) for f in range(2))
assert 0 < RR and all(2*sum(gc(f+2,t)/gx(f+2,t) for t in range(gn(f+2))) <= RR for f in range(2))
assert all(rr(i+1)*gb(2,rr(i+1),rr(i)) <= 1 for i in range(nr))
assert all(0 < gb(4,rr(i),rr(i+1)) and 1/(exp(bgr*rr(i)**2)*gb(4,rr(i),rr(i+1)))+gb(3,rr(i+1),rr(i)) <= 1/rr(i+1) for i in range(nr))
def tail(c: Real, a: Real, r: Real) -> Real:
    return c if a == 0 else min(c,0)*exp(-a*r**2)
assert 0 < bgr and 2 <= bgr*RR*sum(tail(gc(4,t),gx(4,t),RR) for t in range(gn(4)))
assert 0 <= gth and 0 <= eth and all(0 < sww(A) and sum(0 if B == A else sww(B)*exp(-gth*dn(A,B)/4) for B in range(5)) <= eth*sww(A) for A in range(5))
# One-dimensional integrals
@table(40)
def mom(n: Nat) -> Real:
    return 1 if n == 0 else 0 if n == 1 else real(n-1)/2*mom(n-2)
@table(12,12)
def bino(n: Nat, k: Nat) -> Real:
    return choose(n,k)
def In(a: Real, A: Real, n: Nat, b: Real, B: Real, m: Nat, c: Real, C: Real) -> Real:
    p = a+b+c
    u = A-B
    v = A-C
    w = B-C
    x = -(b*u+c*v)/p
    y = (a*u-c*w)/p
    return exp(-(a*b*u*u+c*(a*v*v+b*w*w))/p)*sqrt(PI/p)*sum(0 if (i+j)%2 == 1 else bino(n,i)*bino(m,j)*mom(i+j)*x**(n-i)*y**(m-j)/p**((i+j)//2) for i in range(n+1) for j in range(m+1))
def Jn(A: Real, B: Real, C: Real, n: Nat, m: Nat) -> Real:
    return sqrt(PI/(A-C*C/B))*sqrt(PI/B)*sum(bino(m,k)*(-C/B)**(m-k)*(mom(n+(m-k))/(A-C*C/B)**((n+(m-k))//2))*(mom(k)/B**(k//2)) for k in range(m+1))
@table(3,n0)
def fa(k: Nat, a: Nat) -> Real:
    return posv(fa0(k,a))
@table(3,n0)
def fx(k: Nat, a: Nat) -> Real:
    return sc(fc(k,a))
@table(3,2,n0,3)
def co(k: Nat, d: Nat, a: Nat, s: Nat) -> Real:
    return 1 if d == 0 else -(real(fnn(k,a))*(fnn(k,a)-1))/2 if s == 0 else fa(k,a)*(2*real(fnn(k,a))+1) if s == 1 else -2*fa(k,a)*fa(k,a)
def JJ(k: Nat, d: Nat, a: Nat, e: Nat, b: Nat, c: Real, C: Real) -> Real:
    return sum(co(k,d,a,s)*sum(co(k,e,b,t)*In(fa(k,a),fx(k,a),fnn(k,a)+2*s-2*d,fa(k,b),fx(k,b),fnn(k,b)+2*t-2*e,c,C) for t in range(1+2*e)) for s in range(1+2*d))
@table(3,n0,n0)
def T00(k: Nat, a: Nat, b: Nat) -> Real:
    return JJ(k,0,a,0,b,0,0)
@table(3,nW,n1)
def T10(k: Nat, a: Nat, b: Nat) -> Real:
    return JJ(k,1,a,0,b,0,0)
@table(3,nW,nW)
def T11(k: Nat, a: Nat, b: Nat) -> Real:
    return JJ(k,1,a,1,b,0,0)
@table(3,nW,nW)
def T01(k: Nat, a: Nat, b: Nat) -> Real:
    return JJ(k,0,a,1,b,0,0)
def T0(k: Nat, d: Nat, a: Nat, e: Nat, b: Nat) -> Real:
    return T00(k,a,b) if d == 0 and e == 0 else T10(k,a,b) if d == 1 and e == 0 and a < nW and b < n1 else T11(k,a,b) if d == 1 and e == 1 else T01(k,a,b) if d == 0 and e == 1 else JJ(k,d,a,e,b,0,0)
def kd(d: Nat, k: Nat) -> Nat:
    return 1 if d == k+1 else 0
def G0(d: Nat, i: Nat, e: Nat, j: Nat) -> Real:
    return prod(T0(k,kd(d,k),ix(k,i),kd(e,k),ix(k,j)) for k in range(3))
def DS(i: Nat, j: Nat) -> Real:
    return sum(G0(d+1,i,0,j) for d in range(3))
def DD(i: Nat, j: Nat) -> Real:
    return sum(G0(d+1,i,e+1,j) for d in range(3) for e in range(3))
# The mean field
def va(t: Nat) -> Real:
    return abs(va0(t))
@table(nV)
def vc(t: Nat) -> Real:
    return (v0 if 0 == t else 0)+sum(-Zn(A)*gc(0,s) if vid(A,s) == t else 0 for A in range(5) for s in range(gn(0)))+sum(gc(3,w)*sig(w,s) if wid(w,s) == t else 0 for w in range(nw) for s in range(ns))
assert 0 < nV and va(0) == 0 and all(vid(A,s) < nV and va(vid(A,s)) == gx(0,s) and all(vx(vid(A,s),k) == nx(A,k) for k in range(3)) for A in range(5) for s in range(gn(0))) and all(wid(w,s) < nV and va(wid(w,s)) == gx(3,w) and all(vx(wid(w,s),k) == sx(w,s,k) for k in range(3)) for w in range(nw) for s in range(ns))
def la(t: Nat) -> Real:
    return posv(la0(t))
nB = nV+nl
@table(2,nB)
def bc(w: Nat, t: Nat) -> Real:
    return (vc(t) if w == 0 else 0) if t < nV else lac(t-nV)*(1 if w == 0 else -(PI**2/(8*la(t-nV))))
@table(nB)
def ba(t: Nat) -> Real:
    return va(t) if t < nV else la(t-nV)
@table(nB,3)
def bx(t: Nat, k: Nat) -> Real:
    return sc(vx(t,k)) if t < nV else sc(lax(t-nV,k))
def thr(w: Nat) -> Real:
    return delta if w == 0 else eta-tau
@table(2,nB)
def bs(w: Nat, t: Nat) -> Nat:
    return 1 if 0 <= bc(w,t) else 0
def edge(l: Nat, i: Nat) -> Real:
    return real(i)*92/real(2)**l-46
def b1(k: Nat, l: Nat, i: Nat, s: Nat, t: Nat) -> Real:
    return exp(-ba(t)*(max(bx(t,k)-edge(l,i),edge(l,i+1)-bx(t,k)) if s == 1 else max(max(edge(l,i)-bx(t,k),bx(t,k)-edge(l,i+1)),0))**2)
@table(3,8192,2,nB)
def BT(k: Nat, n: Nat, s: Nat, t: Nat) -> Real:
    return b1(k,lev(n),n-2**lev(n),s,t)
def far(w: Nat, t: Nat, a: Nat, b: Nat, c: Nat) -> Nat:
    return bs(w,t) if a < rng(t,0,0) or rng(t,0,1) < a or b < rng(t,1,0) or rng(t,1,1) < b or c < rng(t,2,0) or rng(t,2,1) < c or w == 1 else 0
def cell(w: Nat, l: Nat, x: Nat, y: Nat, z: Nat) -> Real:
    o = 2**l
    a = x*1024//o
    b = y*1024//o
    c = z*1024//o
    return sum(0 if far(w,t,a,b,c) == 1 else bc(w,t)*(BT(0,o+x,bs(w,t),t)*BT(1,o+y,bs(w,t),t)*BT(2,o+z,bs(w,t),t)) for t in range(nB)) if l < 13 and lev(o+x) == l and lev(o+y) == l and lev(o+z) == l else sum(0 if far(w,t,a,b,c) == 1 else bc(w,t)*(b1(0,l,x,bs(w,t),t)*b1(1,l,y,bs(w,t),t)*b1(2,l,z,bs(w,t),t)) for t in range(nB))
def ok(w: Nat, d: Nat, l: Nat, x: Nat, y: Nat, z: Nat) -> Nat:
    return 0 if d == 0 else 1 if thr(w) <= cell(w,l,x,y,z) else prod(ok(w,d-1,l+1,2*x+a,2*y+b,2*z+c) for a in range(2) for b in range(2) for c in range(2))
assert all(abs(bx(t,k)) <= 20 for t in range(nB) for k in range(3)) and all(thr(w) <= sum(tail(bc(w,t),ba(t),46-abs(bx(t,k))) for t in range(nB)) for w in range(2) for k in range(3))
def ok0(w: Nat, x: Nat) -> Nat:
    return ok(w,40,5,x%32,x//32%32,x//1024)
assert all(ok0(w,x+512*y) != 0 for x in range(512) for y in range(64) for w in range(2))
assert 0 < eta and 0 < delta and tau+120*eps(0) <= 1 and nl <= nF and Mu <= MM and all(0 <= lac(t) and gid(t) < Mp and all(fa(k,ix(k,gid(t))) == la(t) and fc(k,ix(k,gid(t))) == lax(t,k) and fnn(k,ix(k,gid(t))) == 0 for k in range(3)) for t in range(nl))
# Local two-electron certificates
def lex(a: Nat) -> Real:
    return posv(le0(a))
def AA(a: Nat, b: Nat, t: Nat) -> Real:
    return lex(a)+lex(b)+(gx(4,t//2)-bgr)-real(t%2)*gth/4
def CC(t: Nat) -> Real:
    return -(gx(4,t//2)-bgr)-real(t%2)*gth/4
nT = gn(4)*2
assert all(0 < AA(c,d,t) and 0 < AA(a,b,t)-CC(t)*CC(t)/AA(c,d,t) for a in range(nlf) for b in range(nlf) for c in range(nlf) for d in range(nlf) for t in range(nT))
assert 0 < no and all(lx(k,a) < nlf for k in range(3) for a in range(np)) and all(sid(s,p,k) < np for s in range(3) for p in range(no) for k in range(cnt(s,p))) and all(spc(A) < 3 for A in range(5))
@table(nlf,nlf,nlf,nlf,nT)
def JT(a: Nat, b: Nat, c: Nat, d: Nat, t: Nat) -> Real:
    return Jn(AA(a,b,t),AA(c,d,t),CC(t),ln(a)+ln(b),ln(c)+ln(d))
@table(nT)
def jc(t: Nat) -> Real:
    return gc(4,t//2)*eth**(t%2)
@table(np,np,np,np)
def NP(a: Nat, b: Nat, c: Nat, d: Nat) -> Real:
    return sum(jc(t)*(JT(lx(0,a),lx(0,b),lx(0,c),lx(0,d),t)*JT(lx(1,a),lx(1,b),lx(1,c),lx(1,d),t)*JT(lx(2,a),lx(2,b),lx(2,c),lx(2,d),t)) for t in range(nT))
@table(3,no,no,np,np)
def NH(s: Nat, p: Nat, r: Nat, c: Nat, d: Nat) -> Real:
    return sum(LC(s,p,k)*sum(LC(s,r,l)*NP(sid(s,p,k),sid(s,r,l),c,d) for l in range(cnt(s,r))) for k in range(cnt(s,p)))
n2 = no*no
@table(3,n2,n2)
def NN(s: Nat, a: Nat, b: Nat) -> Real:
    return sum(LC(s,a%no,k)*sum(LC(s,b%no,l)*NH(s,a//no,b//no,sid(s,a%no,k),sid(s,b%no,l)) for l in range(cnt(s,b%no))) for k in range(cnt(s,a%no)))
assert all(mid(s,a,k) < n2 for s in range(3) for a in range(n2) for k in range(mcn(s,a)))
def Md(s: Nat, a: Nat, b: Nat) -> Real:
    return sum(Mv(s,a,k) if mid(s,a,k) == b else 0 for k in range(mcn(s,a)))
@table(3,n2,n2)
def MN(s: Nat, a: Nat, b: Nat) -> Real:
    return sum(Mv(s,b,k)*NN(s,a,mid(s,b,k)) for k in range(mcn(s,b)))
@table(3,n2,n2)
def Bz(s: Nat, a: Nat, b: Nat) -> Real:
    return 2*Md(s,a,b)-sum(Mv(s,a,k)*MN(s,mid(s,a,k),b) for k in range(mcn(s,a)))
@table(3,no,no)
def LS(s: Nat, p: Nat, r: Nat) -> Real:
    return sum(LC(s,p,k)*sum(LC(s,r,l)*prod(In(lex(lx(m,sid(s,p,k))),0,ln(lx(m,sid(s,p,k))),lex(lx(m,sid(s,r,l))),0,ln(lx(m,sid(s,r,l))),0,0) for m in range(3)) for l in range(cnt(s,r))) for k in range(cnt(s,p)))
@table(3,3,no,no)
def KK(s: Nat, m: Nat, p: Nat, q: Nat) -> Real:
    return KD(s,m,p,q)-KD(s,m,q,p)
kapT = sum(gc(3,t)*kap(t) for t in range(nw))
def Y3(s: Nat, a: Nat, b: Nat) -> Real:
    return Y3d(s,max(a,b),min(a,b))
def Ys(s: Nat, a: Nat, b: Nat) -> Real:
    return Y1(s,max(a,b),min(a,b))
def Yt(s: Nat, p: Nat, r: Nat, q: Nat, t: Nat) -> Real:
    return Ys(s,p*no+r+1,q*no+t+1)+kapT/2*sum(KK(s,m,p,r)*KK(s,m,q,t) for m in range(3))
def Dq(s: Nat, p: Nat, q: Nat, r: Nat, t: Nat) -> Real:
    return Bz(s,p*no+q,r*no+t)/2-Yt(s,r,p,q,t)+Y3(s,t*no+p,q*no+r)+Y3(s,r*no+p,q*no+t)/2
@table(3,no,no)
def AL(s: Nat, r: Nat, t: Nat) -> Real:
    return -sum(LS(s,p,q)*(Yt(s,p,r,q,t)+3/2*Y3(s,p*no+r,q*no+t)) for p in range(no) for q in range(no))-2*Ys(s,0,r*no+t+1)
assert all(psd(n2+1,lambda a,b: Ys(s,a,b)) and psd(n2,lambda a,b: Y3(s,a,b)) and psd(n2,lambda a,b: Dq(s,a//no,a%no,b//no,b%no)+Dq(s,a%no,a//no,b%no,b//no)) for s in range(3))
assert all(psd(15,lambda a,b: kap(t)*dd(a,b)-lam(t)**2*(exp(-gx(3,t)*dn(a//3,b//3))*(dd(a%3,b%3)/(8*gx(3,t))-(sc(nx(a//3,a%3))-sc(nx(b//3,a%3)))*(sc(nx(a//3,b%3))-sc(nx(b//3,b%3)))/4))) for t in range(nw))
def sigs(t: Nat) -> Real:
    return sum(sig(t,a)*sum(sig(t,b)*exp(-gx(3,t)*sum((sc(sx(t,a,k))-sc(sx(t,b,k)))**2 for k in range(3))) for b in range(ns)) for a in range(ns))
# The one-electron inequality
def xc(s: Nat, q: Nat, t: Nat, m: Nat, p: Nat) -> Real:
    return gc(3,t)*lam(t)/2*KK(s,m,p,q)
assert all(lid(A,a) < Mp and all(fa(k,ix(k,lid(A,a))) == lex(lx(k,a)) and fc(k,ix(k,lid(A,a))) == nx(A,k) and fnn(k,ix(k,lid(A,a))) == ln(lx(k,a)) for k in range(3)) for A in range(5) for a in range(np))
def xok(A: Nat, t: Nat, m: Nat, a: Nat) -> Nat:
    j = xid(A,t,m,a)
    return 1 if j < Mp and all(fa(k,ix(k,j)) == lex(lx(k,a))+gx(3,t) and fc(k,ix(k,j)) == nx(A,k) and fnn(k,ix(k,j)) == ln(lx(k,a))+kd(m+1,k) for k in range(3)) else 0
assert all(xc(spc(A),q,t,m,p) == 0 or all(xok(A,t,m,sid(spc(A),p,k)) == 1 for k in range(cnt(spc(A),p))) for A in range(5) for q in range(no) for t in range(nw) for m in range(3) for p in range(no))
assert all(nl <= fid(c,A,p) and fid(c,A,p) < nF and fk(fid(c,A,p)) == c and fA(fid(c,A,p)) == A and fp(fid(c,A,p)) == p for c in range(2) for A in range(5) for p in range(no))
def Fu(A: Nat, p: Nat, j: Nat) -> Real:
    return sum(LC(spc(A),p,k) if lid(A,sid(spc(A),p,k)) == j else 0 for k in range(cnt(spc(A),p)))
def Fx(A: Nat, q: Nat, j: Nat) -> Real:
    return sum(xc(spc(A),q,t,m,p)*LC(spc(A),p,k) if xid(A,t,m,sid(spc(A),p,k)) == j else 0 for t in range(nw) for m in range(3) for p in range(no) for k in range(cnt(spc(A),p)))
@table(nF,Mp)
def FC(i: Nat, j: Nat) -> Real:
    return (1 if gid(i) == j else 0) if i < nl else Fu(fA(i),fp(i),j) if fk(i) == 0 else Fx(fA(i),fp(i),j) if fk(i) == 1 else FD(fp(i),j)
@table(nF,nF)
def AM(i: Nat, j: Nat) -> Real:
    return (ye(i) if i == j else 0)+sum(sum(AL(spc(A),p,q) if fid(0,A,q) == j else 0 for q in range(no)) if fid(0,A,p) == i else 0 for A in range(5) for p in range(no))+sum((1 if fid(0,A,p) == j else 0) if fid(1,A,p) == i else 0 for A in range(5) for p in range(no))
def XI(l: Nat, j: Nat) -> Real:
    return (X0(l,j)+256*X1(l,j)+65536*X2(l,j))*Xr(j)*Xc(l)
@table(nF,MM)
def XX(l: Nat, j: Nat) -> Real:
    return XI(l,j)
@table(nF,nF)
def ZZ(l: Nat, j: Nat) -> Real:
    return XI(l,MM+j)
def T1d(k: Nat, d: Nat, a: Nat, b: Nat, t: Nat) -> Real:
    return JJ(k,d,a,0,b,va(t),sc(vx(t,k)))
@table(2,nXa,nu,nV)
def T1a(k: Nat, a: Nat, b: Nat, t: Nat) -> Real:
    return T1d(k,0,a,b,t)
@table(2,nXb,nu,nV)
def T1b(k: Nat, a: Nat, b: Nat, t: Nat) -> Real:
    return T1d(k,1,a,b,t)
@table(nZ,nuk(2),nV)
def T1y(a: Nat, b: Nat, t: Nat) -> Real:
    return T1d(2,0,a,b,t)
@table(nY,nuk(2),nV)
def T1z(a: Nat, b: Nat, t: Nat) -> Real:
    return T1d(2,1,a,b,t)
def T1(k: Nat, d: Nat, a: Nat, b: Nat, t: Nat) -> Real:
    return (T1y(a,b,t) if k == 2 else T1a(k,a,b,t)) if d == 0 else (T1z(a,b,t) if k == 2 else T1b(k,a,b,t)) if d == 1 else T1d(k,d,a,b,t)
def G1(d: Nat, i: Nat, j: Nat) -> Real:
    return sum(vc(t)*(T1(0,kd(d,0),ix(0,i),ix(0,j),t)*T1(1,kd(d,1),ix(1,i),ix(1,j),t)*T1(2,kd(d,2),ix(2,i),ix(2,j),t)) for t in range(nV))
@table(MM,Mu)
def DV(i: Nat, j: Nat) -> Real:
    return sum(G1(d+1,i,j) for d in range(3))
assert all(uA(uid(t,s)) == t and uB(uid(t,s)) == s for t in range(nV) for s in range(t+1))
assert all(pk(pid(k,a,b)) == k and pA(pid(k,a,b)) == max(a,b) and pB(pid(k,a,b)) == min(a,b) for k in range(3) for a in range(nuk(k)) for b in range(nuk(k))) and all(ix(k,i) < nuk(k) for k in range(3) for i in range(Mu))
@table(nU)
def wa(u: Nat) -> Real:
    return va(uA(u))+va(uB(u))
@table(nU,3)
def wx(u: Nat, k: Nat) -> Real:
    return (va(uA(u))*sc(vx(uA(u),k))+va(uB(u))*sc(vx(uB(u),k)))/posv(wa(u))
@table(nU)
def wc(u: Nat) -> Real:
    return wt(uA(u),uB(u))*vc(uA(u))*vc(uB(u))*exp(-(va(uA(u))*va(uB(u))/posv(wa(u)))*sum((sc(vx(uA(u),k))-sc(vx(uB(u),k)))**2 for k in range(3)))
def T2d(p: Nat, u: Nat) -> Real:
    return In(fa(pk(p),pA(p)),fx(pk(p),pA(p)),fnn(pk(p),pA(p)),fa(pk(p),pB(p)),fx(pk(p),pB(p)),fnn(pk(p),pB(p)),wa(u),wx(u,pk(p)))
@table(nP,nU)
def T2t(p: Nat, u: Nat) -> Real:
    return T2d(p,u)
def T2(p: Nat, u: Nat) -> Real:
    return T2t(p,u) if p < nP else T2d(p,u)
@table(Mu,Mu)
def VV(i: Nat, j: Nat) -> Real:
    x = pid(0,ix(0,i),ix(0,j))
    y = pid(1,ix(1,i),ix(1,j))
    z = pid(2,ix(2,i),ix(2,j))
    return sum(wc(uid(t,s))*(T2t(x,uid(t,s))*T2t(y,uid(t,s))*T2t(z,uid(t,s))) for t in range(nV) for s in range(t+1)) if j <= i and x < nP and y < nP and z < nP else sum(wc(uid(t,s))*(T2(x,uid(t,s))*T2(y,uid(t,s))*T2(z,uid(t,s))) for t in range(nV) for s in range(t+1)) if j <= i else 0
def ta(i: Nat) -> Real:
    return tau if i < Mu else 1
@table(MM,Mp)
def HS(i: Nat, j: Nat) -> Real:
    return ta(i)*DS(i,j)+(G1(0,j,i) if i < Mu else 0)
def HH(i: Nat, j: Nat) -> Real:
    return ta(i)*ta(j)*DD(i,j)+(ta(i)*DV(i,j) if j < Mu else 0)+(ta(j)*DV(j,i)+(VV(max(i,j),min(i,j)) if j < Mu else 0) if i < Mu else 0)
def lu(i: Nat) -> Real:
    return 1 if i < Mu else 0
@table(MM,MM)
def QA(i: Nat, j: Nat) -> Real:
    return HH(i,j)/delta+HS(i,j)*((1-lu(i))*(1-lu(j))/eta-lu(i)*lu(j))
@table(nF,Mp)
def fz(i: Nat, j: Nat) -> Nat:
    return 0 if abs(FC(i,j)) == 0 else 1
@table(nF,Mp)
def FS(k: Nat, j: Nat) -> Real:
    return sum(0 if fz(k,i) == 0 else FC(k,i)*G0(0,i,0,j) for i in range(Mp))
@table(nF,nF)
def FF(k: Nat, l: Nat) -> Real:
    return sum(0 if fz(l,j) == 0 else FC(l,j)*FS(k,j) for j in range(Mp))
@table(nF,MM)
def FH(k: Nat, i: Nat) -> Real:
    return sum(0 if fz(k,j) == 0 else FC(k,j)*HS(i,j) for j in range(Mp))
@table(nF,nF)
def RM(k: Nat, l: Nat) -> Real:
    return dd(k,l)-sum(FS(k,j)*XX(l,j) for j in range(Mu))
def QX(i: Nat, l: Nat) -> Real:
    return sum(QA(i,j)*XX(l,j) for j in range(MM))
def ZR(k: Nat, l: Nat) -> Real:
    return 2*RM(k,l)+2/delta*sum(FH(k,j)*XX(l,j) for j in range(MM))-1/delta*sum(FF(k,j)*ZZ(l,j) for j in range(nF))
def CR(k: Nat, l: Nat) -> Real:
    return lac(k)/sqrt(PI/la(k))**3*RM(k,l)
@table(nF,MM)
def QXt(l: Nat, j: Nat) -> Real:
    return QX(j,l)
@table(nF,nF)
def ZRt(l: Nat, j: Nat) -> Real:
    return ZR(j,l)
@table(nF,nl)
def CRt(l: Nat, j: Nat) -> Real:
    return CR(j,l)
@table(nF,nl)
def RMt(l: Nat, j: Nat) -> Real:
    return RM(j,l)
assert all(0 <= ye(i) for i in range(nF)) and psd(nF,lambda k,l: AM(k,l)+sum(ZZ(k,j)*ZRt(l,j) for j in range(nF))-sum(XX(k,j)*QXt(l,j) for j in range(MM))-sum(RMt(k,j)*CRt(l,j) for j in range(nl)))
ELO = ENN-14*v0-210*g0(0)-sum(gc(3,t)*(7+sigs(t)/2) for t in range(nw))-sum(Ys(spc(A),0,0) for A in range(5))-2*sum(ye(i)*FF(i,i) for i in range(nF))
# Upper bound: an antisymmetrised product of seven geminals
def ux1(p: Nat, k: Nat) -> Real:
    return sc(ux(p,k))
def ea(p: Nat) -> Real:
    return posv(uex(ue(p)))
assert all(fa(k,ix(k,Mp+p)) == ea(p) and fc(k,ix(k,Mp+p)) == ux(p,k) and fnn(k,ix(k,Mp+p)) == 0 for p in range(nb) for k in range(3))
nO = 7*ng
@table(nb,nb)
def US(p: Nat, q: Nat) -> Real:
    return G0(0,Mp+p,0,Mp+q)
@table(nO,nO)
def OS(a: Nat, b: Nat) -> Real:
    return sum(O0(a,p)*sum(O0(b,q)*US(p,q) for q in range(nb)) for p in range(nb))
@table(nO,nO)
def GS(a: Nat, i: Nat) -> Real:
    return dd(a,i)-sum(0 if b < i else sum(GS(b,j)*OS(j,a) for j in range(nO))/sum(GS(b,j)*OS(j,b) for j in range(nO))*GS(b,i) for b in range(a))
@table(nO)
def GN(b: Nat) -> Real:
    return sum(GS(b,j)*OS(j,b) for j in range(nO))
@table(nO,nb)
def OC(a: Nat, p: Nat) -> Real:
    return sum(GS(a,i)*O0(i,p) for i in range(nO))/sqrt(GN(a))
def gnorm(g: Nat) -> Real:
    return sum(gem(g,k)**2 for k in range(ng))
assert all(0 < GN(a) for a in range(nO)) and all(0 < gnorm(g) for g in range(7))
@table(7,ng)
def ci(g: Nat, k: Nat) -> Real:
    return gem(g,k)/sqrt(gnorm(g))
@table(nb,nb,7,3)
def Gm(p: Nat, q: Nat, g: Nat, e: Nat) -> Real:
    return sum(ci(g,k)**e*(OC(g*ng+k,p)*OC(g*ng+k,q)) for k in range(ng))
@table(nb,nb)
def Rt(p: Nat, q: Nat) -> Real:
    return sum(Gm(p,q,g,2) for g in range(7))
def UV(p: Nat, q: Nat) -> Real:
    return sum(Zn(A)*sum(gc(2,t)*prod(JJ(k,0,ix(k,Mp+p),0,ix(k,Mp+q),gx(2,t),sc(nx(A,k))) for k in range(3)) for t in range(gn(2))) for A in range(5))
def eA(p: Real, q: Real, b: Real) -> Real:
    return sqrt(PI/(q+b))**3*sqrt(PI/(p+q*b/(q+b)))**3
def eB(p: Real, q: Real, b: Real) -> Real:
    return p*(q*b/(q+b))/(p+q*b/(q+b))
@table(nE,nE,nE,nE,gn(1))
def EA(a: Nat, b: Nat, c: Nat, d: Nat, t: Nat) -> Real:
    return gc(1,t)*eA(posv(uex(a))+posv(uex(b)),posv(uex(c))+posv(uex(d)),gx(1,t))
@table(nE,nE,nE,nE,gn(1))
def EB(a: Nat, b: Nat, c: Nat, d: Nat, t: Nat) -> Real:
    return -eB(posv(uex(a))+posv(uex(b)),posv(uex(c))+posv(uex(d)),gx(1,t))
@table(nb,nb,3)
def PX(p: Nat, q: Nat, k: Nat) -> Real:
    return (ea(p)*ux1(p,k)+ea(q)*ux1(q,k))/(ea(p)+ea(q))
@table(nb,nb)
def PE(p: Nat, q: Nat) -> Real:
    return exp(-(ea(p)*ea(q)/(ea(p)+ea(q)))*sum((ux1(p,k)-ux1(q,k))**2 for k in range(3)))
def ERI(p: Nat, q: Nat, r: Nat, s: Nat) -> Real:
    d = sum((PX(p,q,k)-PX(r,s,k))**2 for k in range(3))
    return PE(p,q)*PE(r,s)*sum(EA(ue(p),ue(q),ue(r),ue(s),t)*exp(EB(ue(p),ue(q),ue(r),ue(s),t)*d) for t in range(gn(1)))
def GJ(p: Nat, q: Nat, r: Nat, s: Nat) -> Real:
    return Rt(p,q)*Rt(r,s)-sum(Gm(p,q,g,2)*Gm(r,s,g,2) for g in range(7))
def GK(p: Nat, q: Nat, r: Nat, s: Nat) -> Real:
    return sum(Gm(p,r,g,1)*Gm(q,s,g,1) for g in range(7))-GJ(p,r,q,s)
@table(nb,nb)
def E2(p: Nat, r: Nat) -> Real:
    return sum(wt(p,q)*sum(wt(r,s)*((4*GJ(p,q,r,s)+GK(p,q,r,s)+GK(p,q,s,r))*ERI(p,q,r,s)) for s in range(r+1)) for q in range(p+1)) if r <= p else 0
EHI = ENN+91*g0(1)+2*(1+52*eps(1))*sum(Rt(p,q)*DS(Mp+p,Mp+q) for p in range(nb) for q in range(nb))-2*sum(Rt(p,q)*UV(p,q) for p in range(nb) for q in range(nb))+sum(wt(p,r)*E2(p,r) for p in range(nb) for r in range(p+1))/2
assert -40.7243 <= show(ELO) and show(EHI) < -39.8585
```

The certificate's arrays, by value or by size: gn = [23, 17, 42, 6, 13]; gc: 5 × 42; gx0: 5 × 42; g0 = [0.004000096, 0.021241629741436736]; eps = [1.0009999999999998e-06, 1.001e-06]; nx = [[996.0, -1051.0, 0.0], [-3476.0, 1378.0, 0.0], [5674.0, -747.0, 0.0], [-3208.0, -3951.0, 0.0], [-477.0, 7082.0, 0.0]]; va0: 137; vx: 137 × 3; la0: 731; lax: 731 × 3; lac: 731; spc = [0, 1, 1, 1, 2]; par = [0.12217923601073086, 0.999879, 0.15, 0.04, 0.20000000298023224, 1.35, 0.0006447941509249171]; lev: 8192; sww = [0.7044610696406918, 0.19412806216554643, 0.6572590668430245, 0.1845517679375821, 0.0002466663567364584]; vid: 5 × 23; wid: 6 × 17; sig: 6 × 17; sx: 6 × 17 × 3; lam = [0.0, 0.0, 0.0, 0.12800000607967377, 0.3199999928474426, 0.0]; kap = [1e-09, 1e-09, 1e-09, 0.13051552506632583, 0.2779515165223688, 1e-09]; rng: 868 × 3 × 2; le0: 23; ln = [0, 1, 2, 0, 1, 2, 0, 1, 2, 0, 1, 2, 0, 1, 2, 0, 1, 2, 0, 1, 0, 0, 0]; lx: 3 × 67; cnt: 3 × 41; sid: 3 × 41 × 18; LC: 3 × 41 × 18; KD: 3 × 3 × 41 × 41; mcn: 3 × 1681; mid: 3 × 1681 × 319; Mv: 3 × 1681 × 319; Y1: 3 × 1682 × 1682; Y3d: 3 × 1681 × 1681; X2: 1183 × 3619; X1: 1183 × 3619; X0: 1183 × 3619; Xr: 3619; Xc: 1183; ix: 3 × 3984; fa0: 3 × 1995; fc: 3 × 1995; fnn: 3 × 1995; nuk = [179, 178, 42]; pk: 32944; pA: 32944; pB: 32944; pid: 3 × 179 × 179; uA: 9453; uB: 9453; uid: 137 × 137; gid: 731; lid: 5 × 67; xid: 5 × 6 × 3 × 67; fid: 2 × 5 × 41; FD: 42 × 3846; ye: 1183; fk: 1183; fA: 1183; fp: 1183; uex: 25; ue: 138; ux: 138 × 3; O0: 91 × 138; gem: 7 × 13; sizes: 24.

The calls to `show` printed:

```text
[-40.72407675979170184611842 +/- 2.19e-26]
[-39.85872608178524168160029 +/- 4.79e-23]
```

## Proof

Comments that start with `-->` or `/->` are Lean's own output: what is new in the first goal and its hypotheses before the next tactic, apart from very long entries. In them, … is a subterm that hasn't changed since that goal or hypothesis was last shown.

```lean
open MeasureTheory Finset Function Real
noncomputable section
section

section
variable {α β : Type} [MeasureSpace α] [MeasureSpace β] {f g h : α → ℝ} {a b : ℝ}
structure HI (f : α → ℝ) (a : ℝ) : Prop where
  i : Integrable f
  e : ∫ x, f x = a
lemma hi (h : Integrable f) : HI f (∫ x, f x) := ⟨h,rfl⟩
lemma HI.add (h : HI f a) (k : HI g b) : HI (fun x => f x+g x) (a+b) := ⟨h.i.add k.i, by rw [integral_add h.i k.i,h.e,k.e]⟩
lemma HI.sub (h : HI f a) (k : HI g b) : HI (fun x => f x-g x) (a-b) := ⟨h.i.sub k.i, by rw [integral_sub h.i k.i,h.e,k.e]⟩
lemma HI.mul (h : HI f a) (c : ℝ) : HI (fun x => c*f x) (c*a) := ⟨h.i.const_mul c, by rw [integral_const_mul,h.e]⟩
lemma HI.sum {ι : Type} (s : Finset ι) {f : ι → α → ℝ} {a : ι → ℝ} (h : ∀ i ∈ s, HI (f i) (a i)) : HI (fun x => ∑ i ∈ s, f i x) (∑ i ∈ s, a i) := …  -- left out, as it's much like another proof
lemma HI.c (h : HI f a) (k : ∀ x, g x = f x) (l : b = a) : HI g b := by rwa [funext k,l]
lemma HI.le (h : HI f a) (k : HI g b) (l : ∀ x, f x ≤ g x) : a ≤ b := by rw [← h.e,← k.e]; exact integral_mono h.i k.i l
lemma HI.ale (h : HI f a) (k : HI g b) (l : ∀ᵐ x, f x ≤ g x) : a ≤ b := by rw [← h.e,← k.e]; exact integral_mono_ae h.i k.i l
lemma HI.nn (h : HI f a) (l : ∀ x, 0 ≤ f x) : 0 ≤ a := by rw [← h.e]; exact integral_nonneg l
lemma HI.eq (h : HI f a) (k : HI g b) (l : ∀ x, f x = g x) : a = b := by rw [← h.e,← k.e,funext l]
lemma HI.comp (h : HI f a) {e : β → α} (m : MeasurePreserving e) : HI (fun x => f (e x)) a := …  -- left out, as it's much like another proof
lemma HI.prod [SigmaFinite (volume : Measure α)] [SigmaFinite (volume : Measure β)] {g : β → ℝ} (h : HI f a) (k : HI g b) : HI (fun x : α × β => f x.1*g x.2) (a*b) :=
  ⟨h.i.mul_prod k.i, by rw [← h.e,← k.e]; exact integral_prod_mul _ _⟩
lemma HI.pi [SigmaFinite (volume : Measure α)] {ι : Type} [Fintype ι] {f : ι → α → ℝ} {a : ι → ℝ} (h : ∀ i, HI (f i) (a i)) : HI (fun x : ι → α => ∏ i, f i (x i)) (∏ i, a i) := …  -- left out, as it's much like another proof
abbrev L2 (f : α → ℝ) := MemLp f 2 volume
def ip (f g : α → ℝ) := ∫ x, f x*g x
lemma hip (h : L2 f) (k : L2 g) : HI (fun x => f x*g x) (ip f g) := hi (h.integrable_mul k)
lemma ipc (f g : α → ℝ) : ip f g = ip g f := by simp only [ip,mul_comm]
lemma l2i (m : AEStronglyMeasurable f) (h : Integrable fun x => f x*f x) : L2 f := (memLp_two_iff_integrable_sq m).2 (by simpa only [sq] using h)
def lc (n : ℕ) (c : ℕ → ℝ) (f : ℕ → α → ℝ) (x : α) := ∑ i ∈ range n, c i*f i x
lemma l2lc {n c} {f : ℕ → α → ℝ} (h : ∀ i<n, L2 (f i)) : L2 (lc n c f) := memLp_finset_sum _ fun i k => (h i (mem_range.1 k)).const_mul _
lemma HI.rs (n : ℕ) (c : ℕ → ℝ) {f : ℕ → α → ℝ} {a : ℕ → ℝ} (h : ∀ i<n, HI (f i) (a i)) : HI (fun x => ∑ i ∈ range n, c i*f i x) (∑ i ∈ range n, c i*a i) := HI.sum _ fun i k => (h i (mem_range.1 k)).mul _
lemma rc {n} {f g : ℕ → ℝ} (h : ∀ i<n, f i=g i) : ∑ i ∈ range n, f i = ∑ i ∈ range n, g i := sum_congr rfl fun i k => h i (mem_range.1 k)
lemma rl {n} {f g : ℕ → ℝ} (h : ∀ i<n, f i≤g i) : ∑ i ∈ range n, f i ≤ ∑ i ∈ range n, g i := sum_le_sum fun i k => h i (mem_range.1 k)
lemma iplc {n c} {f : ℕ → α → ℝ} (h : ∀ i<n, L2 (f i)) (k : L2 g) : ip (lc n c f) g = ∑ i ∈ range n, c i*ip (f i) g :=
  ((HI.rs n c fun i l => hip (h i l) k).c (by simp [lc,sum_mul,mul_assoc]) rfl).e
lemma iprc {n c} {f : ℕ → α → ℝ} (h : ∀ i<n, L2 (f i)) (k : L2 g) : ip g (lc n c f) = ∑ i ∈ range n, c i*ip g (f i) := by
  simp only [ipc g,iplc h k]
abbrev Bd (f : α → ℝ) := MemLp f ⊤ volume
lemma bdl (h : Bd f) (k : L2 g) : L2 fun x => f x*g x := k.mul' h
end
macro "sr" : tactic => `(tactic| repeat' (first | ring1 | (refine Finset.sum_congr rfl fun _ _ => ?_)))
lemma HI.tp {f : Fin 3 → ℝ → ℝ} {a : Fin 3 → ℝ} (h : ∀ i, HI (f i) (a i)) : HI (fun x : Space => ∏ i, f i (x i)) (∏ i, a i) :=
  (HI.pi h).comp (PiLp.volume_preserving_ofLp _)
lemma HI.tp2 {f : Fin 3 → ℝ × ℝ → ℝ} {a : Fin 3 → ℝ} (h : ∀ i, HI (f i) (a i)) : HI (fun x : Space × Space => ∏ i, f i (x.1 i,x.2 i)) (∏ i, a i) := …  -- left out, as it's much like another proof
def mo : ℕ → ℝ
| 0 => 1
| 1 => 0
| n+2 => (n+1)/2*mo n
lemma hmo {p : ℝ} (h : 0<p) (n : ℕ) : HI (fun x : ℝ => x^n*exp (-p*x^2)) (√(π/p)*(mo n/p^(n/2))) := by
  have I (n : ℕ) : Integrable fun x : ℝ => x^n*exp (-p*x^2) := by
    simpa using integrable_rpow_mul_exp_neg_mul_sq h (s:=n) (by linarith [n.cast_nonneg (α:=ℝ)])
  have R (n : ℕ) : (∫ x : ℝ, x^(n+1)*exp (-p*x^2)) = n/(2*p)*∫ x : ℝ, x^(n-1)*exp (-p*x^2) := by
    have k := ((hi (I (n-1))).mul n).sub ((hi (I (n+1))).mul (2*p))
    --> k : HI (fun x => ↑n * (x ^ (n - 1) * rexp (-p * x ^ 2)) - 2 * p * (x ^ (n + 1) * rexp (-p * x ^ 2))) ((↑n * ∫ (x : ℝ), x ^ (n - 1) * rexp (-p * x ^ 2)) - 2 * p * ∫ (x : ℝ), x ^ (n + 1) * rexp (-p * x ^ 2))
    have := integral_eq_zero_of_hasDerivAt_of_integrable (fun x => ((hasDerivAt_pow n x).fun_mul ((hasDerivAt_pow 2 x).const_mul (-p)).exp).congr_deriv (by simp; ring)) k.i (I n)
    --> this : ∫ (x : ℝ), ↑n * (x ^ (n - 1) * rexp (-p * x ^ 2)) - 2 * p * (x ^ (n + 1) * rexp (-p * x ^ 2)) = 0
    rw [k.e] at this; rw [div_mul_eq_mul_div,eq_div_iff (by positivity)]; /-> this : (↑n * ∫ (x : ℝ), x ^ (n - 1) * rexp (-p * x ^ 2)) - 2 * p * ∫ (x : ℝ), x ^ (n + 1) * rexp (-p * x ^ 2) = 0  ⊢ (∫ (x : ℝ), x ^ (n + 1) * rexp (-p * x ^ 2)) * (2 * p) = ↑n * ∫ (x : ℝ), x ^ (n - 1) * rexp (-p * x ^ 2) -/ linarith
  refine ⟨I n,?_⟩
  --> ⊢ ∫ (x : ℝ), x ^ n * rexp (-p * x ^ 2) = √(π / p) * (mo n / p ^ (n / 2))
  induction n using Nat.twoStepInduction with
  --> ⊢ ∫ (x : ℝ), x ^ 0 * rexp (-p * x ^ 2) = √(π / p) * (mo 0 / p ^ (0 / 2))
  | zero => simpa [mo] using integral_gaussian p
  --> ⊢ ∫ (x : ℝ), x ^ 1 * rexp (-p * x ^ 2) = √(π / p) * (mo 1 / p ^ (1 / 2))
  | one => rw [R 0]; /-> ⊢ ↑0 / (2 * p) * ∫ (x : ℝ), x ^ (0 - 1) * rexp (-p * x ^ 2) = √(π / p) * (mo 1 / p ^ (1 / 2)) -/ simp [mo]
  --> a : ∫ (x : ℝ), x ^ n * rexp (-p * x ^ 2) = √(π / p) * (mo n / p ^ (n / 2))
  --> a✝ : ∫ (x : ℝ), x ^ (n + 1) * rexp (-p * x ^ 2) = √(π / p) * (mo (n + 1) / p ^ ((n + 1) / 2))
  --> ⊢ ∫ (x : ℝ), x ^ (n + 2) * rexp (-p * x ^ 2) = √(π / p) * (mo (n + 2) / p ^ ((n + 2) / 2))
  | more n a _ => rw [R (n+1),Nat.add_sub_cancel,a,mo,Nat.add_div_right _ two_pos]; push_cast; /-> ⊢ (↑n + 1) / (2 * p) * (√(π / p) * (mo n / p ^ (n / 2))) = √(π / p) * ((↑n + 1) / 2 * mo n / p ^ (n / 2 + 1)) -/ ring
def g1 (a c x : ℝ) := exp (-a*(x-c)^2)
def p1 (a c : ℝ) (n : ℕ) (x : ℝ) := (x-c)^n*g1 a c x
def I1 (a A : ℝ) (n : ℕ) (b B : ℝ) (m : ℕ) (c C : ℝ) : ℝ :=
  let p := a+b+c
  let u := A-B
  let v := A-C
  let w := B-C
  exp (-(a*b*u*u+c*(a*v*v+b*w*w))/p)*√(π/p)*∑ i ∈ range (n+1), ∑ j ∈ range (m+1), (n.choose i:ℝ)*(m.choose j:ℝ)*mo (i+j)*(-(b*u+c*v)/p)^(n-i)*((a*u-c*w)/p)^(m-j)/p^((i+j)/2)
lemma hI1 (a A n b B m c C) (h : 0<a+b+c) : HI (fun x => p1 a A n x*p1 b B m x*g1 c C x) (I1 a A n b B m c C) := by
  have k := ((HI.sum (range (n+1)) fun i _ => HI.sum (range (m+1)) fun j _ => (hmo h (i+j)).mul (n.choose i*m.choose j*(-(b*(A-B)+c*(A-C))/(a+b+c))^(n-i)*((a*(A-B)-c*(B-C))/(a+b+c))^(m-j))).mul (exp (-(a*b*(A-B)*(A-B)+c*(a*(A-C)*(A-C)+b*(B-C)*(B-C)))/(a+b+c)))).comp (measurePreserving_sub_right volume ((a*A+b*B+c*C)/(a+b+c)))
  refine k.c (fun x => ?_) (by simp only [I1,mul_sum]; generalize a+b+c=p; /-> p : ℝ  ⊢ (long) -/ sr)
  --> x : ℝ  ⊢ (long)
  have H (y u v s t r e f : ℝ) (z : s*t*r=e*f) (h1 : x-A=y+u) (h2 : x-B=y+v) : (x-A)^n*s*((x-B)^m*t)*r = e*∑ i ∈ range (n+1), ∑ j ∈ range (m+1), n.choose i*m.choose j*u^(n-i)*v^(m-j)*(y^(i+j)*f) := by
    trans (e*f)*((x-A)^n*(x-B)^m)
    --> ⊢ (x - A) ^ n * s * ((x - B) ^ m * t) * r = e * f * ((x - A) ^ n * (x - B) ^ m)
    · rw [← z]; /-> ⊢ (x - A) ^ n * s * ((x - B) ^ m * t) * r = s * t * r * ((x - A) ^ n * (x - B) ^ m) -/ ring
    --> ⊢ e * f * ((x - A) ^ n * (x - B) ^ m) = …
    rw [h1,h2,add_pow,add_pow,sum_mul_sum]; simp only [mul_sum]; /-> ⊢ ∑ x ∈ range (n + 1), ∑ i ∈ range (m + 1), e * f * (y ^ x * u ^ (n - x) * ↑(n.choose x) * (y ^ i * v ^ (m - i) * ↑(m.choose i))) = ∑ x ∈ range (n + 1), ∑ i ∈ range (m + 1), e * (↑(n.choose x) * ↑(m.choose i) * u ^ (n - x) * v ^ (m - i) * (y ^ (x + i) * f)) -/ sr
  apply H
  --> ⊢ g1 a A x * g1 b B x * g1 c C x = rexp (-(a * b * (A - B) * (A - B) + c * (a * (A - C) * (A - C) + b * (B - C) * (B - C))) / (a + b + c)) * rexp (-(a + b + c) * (x - (a * A + b * B + c * C) / (a + b + c)) ^ 2)
  · simp only [g1,← exp_add]; congr 1; field_simp; /-> ⊢ (-(a * (x - A) ^ 2) + -(b * (x - B) ^ 2) + -(c * (x - C) ^ 2)) * (a + b + c) = -(a * b * (A - B) ^ 2 + c * (a * (A - C) ^ 2 + b * (B - C) ^ 2)) + -(x * (a + b + c) - (a * A + b * B + c * C)) ^ 2 -/ ring
  --> ⊢ x - A = x - (a * A + b * B + c * C) / (a + b + c) + -(b * (A - B) + c * (A - C)) / (a + b + c)
  all_goals (field_simp; ring)
lemma shear {E : Type} [NormedAddCommGroup E] [NormedSpace ℝ E] [FiniteDimensional ℝ E] [MeasureSpace E] [BorelSpace E] [(volume : Measure E).IsAddHaarMeasure] (k : ℝ) : MeasurePreserving (fun x : E × E => (x.1,x.2+k•x.1)) :=
  (MeasurePreserving.id volume).skew_product (g:=fun x y : E => y+k•x) (by apply Continuous.measurable; fun_prop) (ae_of_all _ fun x => map_add_right_eq_self _ _)
def J1 (A B C : ℝ) (n m : ℕ) : ℝ := √(π/(A-C*C/B))*√(π/B)*∑ k ∈ range (m+1), (m.choose k:ℝ)*(-C/B)^(m-k)*(mo (n+(m-k))/(A-C*C/B)^((n+(m-k))/2))*(mo k/B^(k/2))
lemma hJ1 (A B C n m) (h : 0<B) (k : 0<A-C*C/B) : HI (fun x : ℝ × ℝ => x.1^n*x.2^m*exp (-(A*x.1^2+B*x.2^2+2*C*x.1*x.2))) (J1 A B C n m) := by
  refine ((HI.sum (range (m+1)) fun i _ => ((hmo k (n+(m-i))).prod (hmo h i)).mul (m.choose i*(-C/B)^(m-i))).comp (shear (C/B))).c (fun ⟨x,y⟩ => ?_) (by simp only [J1,mul_sum]; /-> ⊢ ∑ i ∈ range (m + 1), √(π / (A - C * C / B)) * √(π / B) * (↑(m.choose i) * (-C / B) ^ (m - i) * (mo (n + (m - i)) / (A - C * C / B) ^ ((n + (m - i)) / 2)) * (mo i / B ^ (i / 2))) = ∑ i ∈ range (m + 1), ↑(m.choose i) * (-C / B) ^ (m - i) * (√(π / (A - C * C / B)) * (mo (n + (m - i)) / (A - C * C / B) ^ ((n + (m - i)) / 2)) * (√(π / B) * (mo i / B ^ (i / 2)))) -/ sr)
  --> x✝ : ℝ × ℝ;  x y : ℝ
  --> ⊢ (x, y).1 ^ n * (x, y).2 ^ m * rexp (-(A * (x, y).1 ^ 2 + B * (x, y).2 ^ 2 + 2 * C * (x, y).1 * (x, y).2)) = ∑ i ∈ range (m + 1), ↑(m.choose i) * (-C / B) ^ (m - i) * (((x, y).1, (x, y).2 + (C / B) • (x, y).1).1 ^ (n + (m - i)) * rexp (-(A - C * C / B) * ((x, y).1, (x, y).2 + (C / B) • (x, y).1).1 ^ 2) * (((x, y).1, (x, y).2 + (C / B) • (x, y).1).2 ^ i * rexp (-B * ((x, y).1, (x, y).2 + (C / B) • (x, y).1).2 ^ 2)))
  dsimp only [smul_eq_mul]
  --> ⊢ x ^ n * y ^ m * rexp (-(A * x ^ 2 + B * y ^ 2 + 2 * C * x * y)) = ∑ i ∈ range (m + 1), ↑(m.choose i) * (-C / B) ^ (m - i) * (x ^ (n + (m - i)) * rexp (-(A - C * C / B) * x ^ 2) * ((y + C / B * x) ^ i * rexp (-B * (y + C / B * x) ^ 2)))
  rw [show -(A*x^2+B*y^2+2*C*x*y) = -(A-C*C/B)*x^2+ -B*(y+C/B*x)^2 by field_simp; ring,exp_add,show y^m=((y+C/B*x)+(-C/B)*x)^m by congr 1; ring,add_pow,mul_sum,sum_mul]
  --> ⊢ ∑ i ∈ range (m + 1), x ^ n * ((y + C / B * x) ^ i * (-C / B * x) ^ (m - i) * ↑(m.choose i)) * (rexp (-(A - C * C / B) * x ^ 2) * rexp (-B * (y + C / B * x) ^ 2)) = …
  sr
def dc (a : ℝ) (n k : ℕ) : ℝ := if k=0 then -((n:ℝ)*(n-1:ℕ))/2 else if k=1 then a*(2*n+1) else -2*a*a
def d2 (a c : ℝ) (n : ℕ) := lc 3 (dc a n) fun k => p1 a c (n+2*k-2)
def d1 (a c : ℝ) (n : ℕ) (x : ℝ) := n*p1 a c (n-1) x-2*a*p1 a c (n+1) x
lemma hd1 (a c n x) : HasDerivAt (p1 a c n) (d1 a c n x) x := by
  have h := (hasDerivAt_id' x).sub_const c
  exact ((h.fun_pow n).fun_mul ((h.fun_pow 2).const_mul (-a)).exp).congr_deriv (by simp [d1,p1,g1]; ring)
lemma hd2 (a c n x) : HasDerivAt (d1 a c n) (-2*d2 a c n x) x := by
  refine (((hd1 a c (n-1) x).const_mul (n:ℝ)).fun_sub ((hd1 a c (n+1) x).const_mul (2*a))).congr_deriv ?_
  --> ⊢ ↑n * d1 a c (n - 1) x - 2 * a * d1 a c (n + 1) x = -2 * d2 a c n x
  cases n <;> simp [d1,d2,lc,dc,sum_range_succ] <;> ring
lemma l2p {a} (h : 0<a) (c n) : L2 (p1 a c n) := l2i (by apply Continuous.aestronglyMeasurable; unfold p1 g1; fun_prop) (by simpa [g1] using (hI1 a c n a c n 0 0 (by linarith)).i)
def tp (f : Fin 3 → ℝ → ℝ) (x : Space) := ∏ k, f k (x k)
lemma l2tp {f : Fin 3 → ℝ → ℝ} (c : ∀ k, Continuous (f k)) (h : ∀ k, L2 (f k)) : L2 (tp f) :=
  l2i (by apply Continuous.aestronglyMeasurable; unfold tp; fun_prop) (by simpa only [tp,prod_mul_distrib] using (HI.tp fun k => hip (h k) (h k)).i)
def ee (k : Fin 3) : Space := EuclideanSpace.single k 1
def pd (k : Fin 3) (f : Space → ℝ) (x : Space) := fderiv ℝ f x (ee k)
lemma pdtp {f g : Fin 3 → ℝ → ℝ} (h : ∀ k x, HasDerivAt (f k) (g k x) x) (k) : pd k (tp f) = tp (fun l => if l=k then g l else f l) := by
  funext x
  --> x : Space  ⊢ pd k (tp f) x = tp (fun l => if l = k then g l else f l) x
  have H (l : Fin 3) : HasFDerivAt (fun x : Space => f l (x l)) _ x := (h l (x l)).comp_hasFDerivAt x (EuclideanSpace.proj l : Space →L[ℝ] ℝ).hasFDerivAt
  --> H : ∀ (l : Fin 3), HasFDerivAt (fun x => f l (x.ofLp l)) (g l (x.ofLp l) • EuclideanSpace.proj l) x
  unfold pd tp; simp only [Fin.prod_univ_three]
  --> ⊢ (fderiv ℝ (fun x => f 0 (x.ofLp 0) * f 1 (x.ofLp 1) * f 2 (x.ofLp 2)) x) (ee k) = (if 0 = k then g 0 else f 0) (x.ofLp 0) * (if 1 = k then g 1 else f 1) (x.ofLp 1) * (if 2 = k then g 2 else f 2) (x.ofLp 2)
  rw [(((H 0).fun_mul (H 1)).fun_mul (H 2)).fderiv]
  --> ⊢ ((f 0 (x.ofLp 0) * f 1 (x.ofLp 1)) • g 2 (x.ofLp 2) • EuclideanSpace.proj 2 + f 2 (x.ofLp 2) • (f 0 (x.ofLp 0) • g 1 (x.ofLp 1) • EuclideanSpace.proj 1 + f 1 (x.ofLp 1) • g 0 (x.ofLp 0) • EuclideanSpace.proj 0)) (ee k) = …
  fin_cases k <;> simp [ee] <;> ring
structure H1 (f : Space → ℝ) : Prop where
  s : ContDiff ℝ (⊤:ℕ∞) f
  l : L2 f
  p : ∀ k, L2 (pd k f)
lemma H1.d {f} (h : H1 f) : Differentiable ℝ f := h.s.differentiable (by simp)
def gr (f g : Space → ℝ) (x : Space) := 1/2*∑ k, pd k f x*pd k g x
def Ki (f g : Space → ℝ) := 1/2*∑ k, ip (pd k f) (pd k g)
lemma hKi {f g} (h : H1 f) (k : H1 g) : HI (gr f g) (Ki f g) := (HI.sum _ fun i _ => hip (h.p i) (k.p i)).mul _
structure Lap (f g : Space → ℝ) : Prop where
  h : H1 f
  l : L2 g
  e : ∀ r, H1 r → Ki f r = ip g r
lemma pdlc {n c} {f : ℕ → Space → ℝ} (h : ∀ i<n, H1 (f i)) (k) : pd k (lc n c f) = lc n c fun i => pd k (f i) := by
  funext x; unfold pd lc
  --> x : Space
  --> ⊢ (fderiv ℝ (fun x => ∑ i ∈ range n, c i * f i x) x) (ee k) = ∑ i ∈ range n, c i * (fun i x => (fderiv ℝ (f i) x) (ee k)) i x
  rw [(HasFDerivAt.fun_sum fun i k => ((h i (mem_range.1 k)).d x).hasFDerivAt.const_mul (c i)).fderiv]; /-> ⊢ (∑ i ∈ range n, c i • fderiv ℝ (f i) x) (ee k) = … -/ simp
lemma h1lc {n c} {f : ℕ → Space → ℝ} (h : ∀ i<n, H1 (f i)) : H1 (lc n c f) :=
  ⟨ContDiff.sum fun i k => contDiff_const.mul (h i (mem_range.1 k)).s,l2lc fun i k => (h i k).l,fun k => by rw [pdlc h]; /-> ⊢ L2 (lc n c fun i => pd k (f i)) -/ exact l2lc fun i l => (h i l).p k⟩
lemma laplc {n} (c) {f g : ℕ → Space → ℝ} (h : ∀ i<n, Lap (f i) (g i)) : Lap (lc n c f) (lc n c g) := by
  refine ⟨h1lc fun i k => (h i k).h,l2lc fun i k => (h i k).l,fun r hr => ?_⟩
  --> r : Space → ℝ;  hr : H1 r  ⊢ Ki (lc n c f) r = ip (lc n c g) r
  rw [iplc (fun i k => (h i k).l) hr.l]
  --> ⊢ Ki (lc n c f) r = ∑ i ∈ range n, c i * ip (g i) r
  simp only [Ki,pdlc fun i k => (h i k).h,fun k => iplc (c:=c) (fun i l => (h i l).h.p k) (hr.p k)]
  --> ⊢ 1 / 2 * ∑ x, ∑ i ∈ range n, c i * ip (pd x (f i)) (pd x r) = ∑ i ∈ range n, c i * ip (g i) r
  rw [sum_comm,mul_sum]; refine rc fun i k => ?_
  --> i : ℕ;  k : i < n  ⊢ 1 / 2 * ∑ x, c i * ip (pd x (f i)) (pd x r) = c i * ip (g i) r
  rw [← (h i k).e r hr,Ki,← mul_sum]; /-> ⊢ 1 / 2 * (c i * ∑ i_1, ip (pd i_1 (f i)) (pd i_1 r)) = c i * (1 / 2 * ∑ k, ip (pd k (f i)) (pd k r)) -/ ring
@[fun_prop] lemma cp1 (a c n) : Continuous (p1 a c n) := by unfold p1 g1; /-> ⊢ Continuous fun x => (x - c) ^ n * rexp (-a * (x - c) ^ 2) -/ fun_prop
def dp (a c : Fin 3 → ℝ) (n : Fin 3 → ℕ) (k : Fin 3) := tp fun l => if l=k then d2 (a l) (c l) (n l) else p1 (a l) (c l) (n l)
lemma lapp (a c : Fin 3 → ℝ) (n : Fin 3 → ℕ) (h : ∀ k, 0<a k) : Lap (tp fun k => p1 (a k) (c k) (n k)) (fun x => ∑ k, dp a c n k x) := by
  have e := pdtp fun k => hd1 (a k) (c k) (n k)
  --> e : ∀ (k : Fin 3), pd k (tp fun k => p1 (a k) (c k) (n k)) = tp fun l => if l = k then d1 (a l) (c l) (n l) else p1 (a l) (c l) (n l)
  have H : H1 (tp fun k => p1 (a k) (c k) (n k)) := by
    refine ⟨by unfold tp p1 g1; simp only [Fin.prod_univ_three]; fun_prop,l2tp (fun _ => cp1 _ _ _) fun k => l2p (h k) _ _,fun k => ?_⟩
    --> k : Fin 3  ⊢ L2 (pd k (tp fun k => p1 (a k) (c k) (n k)))
    rw [e]; apply l2tp <;> intro l <;> split_ifs
    --> l : Fin 3;  h✝ : l = k  ⊢ Continuous (d1 (a l) (c l) (n l))
    · unfold d1; /-> ⊢ Continuous fun x => ↑(n l) * p1 (a l) (c l) (n l - 1) x - 2 * a l * p1 (a l) (c l) (n l + 1) x -/ fun_prop
    --> l : Fin 3;  h✝ : ¬l = k  ⊢ Continuous (p1 (a l) (c l) (n l))
    · fun_prop
    --> l : Fin 3;  h✝ : l = k  ⊢ L2 (d1 (a l) (c l) (n l))
    · exact ((l2p (h l) _ _).const_mul _).sub ((l2p (h l) _ _).const_mul _)
    --> l : Fin 3;  h✝ : ¬l = k  ⊢ L2 (p1 (a l) (c l) (n l))
    · exact l2p (h l) _ _
  have L (k) : L2 (dp a c n k) := by
    apply l2tp <;> intro l <;> split_ifs
    --> l : Fin 3;  h✝ : l = k  ⊢ Continuous (d2 (a l) (c l) (n l))
    · unfold d2 lc; /-> ⊢ Continuous fun x => ∑ i ∈ range 3, dc (a l) (n l) i * (fun k => p1 (a l) (c l) (n l + 2 * k - 2)) i x -/ fun_prop
    --> l : Fin 3;  h✝ : ¬l = k  ⊢ Continuous (p1 (a l) (c l) (n l))
    · fun_prop
    --> l : Fin 3;  h✝ : l = k  ⊢ L2 (d2 (a l) (c l) (n l))
    · exact l2lc fun _ _ => l2p (h l) _ _
    --> l : Fin 3;  h✝ : ¬l = k  ⊢ L2 (p1 (a l) (c l) (n l))
    · exact l2p (h l) _ _
  refine ⟨H,memLp_finset_sum _ fun k _ => L k,fun r hr => ?_⟩
  --> r : Space → ℝ;  hr : H1 r
  --> ⊢ Ki (tp fun k => p1 (a k) (c k) (n k)) r = ip (fun x => ∑ k, dp a c n k x) r
  have := (HI.sum univ fun k _ => hip (L k) hr.l).e
  --> this : ∫ (x : Space), ∑ i, dp a c n i x * r x = ∑ i, ip (dp a c n i) r
  simp only [← sum_mul] at this; rw [ip,this,Ki,mul_sum]
  --> this : ∫ (x : Space), (∑ i, dp a c n i x) * r x = ∑ i, ip (dp a c n i) r
  --> ⊢ ∑ i, 1 / 2 * ip (pd i (tp fun k => p1 (a k) (c k) (n k))) (pd i r) = ∑ i, ip (dp a c n i) r
  refine sum_congr rfl fun k _ => ?_
  --> k : Fin 3;  x✝ : k ∈ univ
  --> ⊢ 1 / 2 * ip (pd k (tp fun k => p1 (a k) (c k) (n k))) (pd k r) = ip (dp a c n k) r
  have E (x) : pd k (pd k (tp fun k => p1 (a k) (c k) (n k))) x = -2*dp a c n k x := by
    rw [e,pdtp (g:=fun l => if l=k then fun x => -2*d2 (a l) (c l) (n l) x else d1 (a l) (c l) (n l)) (by intro l x; split_ifs; apply hd2; /-> l : Fin 3;  x : ℝ;  h✝ : ¬l = k  ⊢ HasDerivAt (p1 (a l) (c l) (n l)) (d1 (a l) (c l) (n l) x) x -/ apply hd1)]
    --> ⊢ tp (fun l => if l = k then if l = k then fun x => -2 * d2 (a l) (c l) (n l) x else d1 (a l) (c l) (n l) else if l = k then d1 (a l) (c l) (n l) else p1 (a l) (c l) (n l)) x = -2 * dp a c n k x
    fin_cases k <;> simp [dp,tp,Fin.prod_univ_three] <;> ring
  generalize (tp fun k => p1 (a k) (c k) (n k)) = f at *
  --> f : Space → ℝ
  --> e : ∀ (k : Fin 3), pd k f = tp fun l => if l = k then d1 (a l) (c l) (n l) else p1 (a l) (c l) (n l)
  --> H : H1 f;  E : ∀ (x : Space), pd k (pd k f) x = -2 * dp a c n k x
  --> ⊢ 1 / 2 * ip (pd k f) (pd k r) = ip (dp a c n k) r
  have K : HI (fun x => fderiv ℝ (pd k f) x (ee k)*r x) _ := ((hip (L k) hr.l).mul (-2)).c (fun x => by rw [← mul_assoc,← E]; rfl) rfl
  --> K : HI (fun x => (fderiv ℝ (pd k f) x) (ee k) * r x) (-2 * ip (dp a c n k) r)
  have D : Differentiable ℝ (pd k f) := ((H.s.fderiv_right (m:=(⊤:ℕ∞)) (by simp)).clm_apply contDiff_const).differentiable (by simp)
  have : ip (pd k f) (pd k r) = _ := integral_mul_fderiv_eq_neg_fderiv_mul_of_integrable K.i (hip (H.p k) (hr.p k)).i (hip (H.p k) hr.l).i (fun x _ => D x) (fun x _ => hr.d x)
  --> this : ip (pd k f) (pd k r) = -∫ (x : Space), (fderiv ℝ (pd k f) x) (ee k) * r x
  rw [this,K.e]; /-> ⊢ 1 / 2 * -(-2 * ip (dp a c n k) r) = ip (dp a c n k) r -/ ring
def pt (c : ℕ → ℝ) : Space := WithLp.toLp 2 fun k => c k
def ga (a : ℝ) (c x : Space) := exp (-a*‖x-c‖^2)
lemma nsq (x : Space) : ‖x‖^2 = x 0^2+x 1^2+x 2^2 := by simp [EuclideanSpace.norm_sq_eq,Fin.sum_univ_three]
lemma gat (a c x) : ga a c x = ∏ k, g1 a (c k) (x k) := by
  simp only [ga,g1,nsq,Fin.prod_univ_three,← exp_add,PiLp.sub_apply]; congr 1; ring
lemma bde {α : Type} [MeasureSpace α] {a : ℝ} (h : 0≤a) {f : α → ℝ} (m : Measurable f) : Bd fun x => exp (-a*f x^2) :=
  memLp_top_of_bound (by apply Measurable.aestronglyMeasurable; fun_prop) 1 (ae_of_all _ fun x => by simp; /-> ⊢ 0 ≤ a * f x ^ 2 -/ positivity)
lemma bdga {a} (h : 0≤a) (c) : Bd (ga a c) := bde h (by fun_prop)
lemma bdlc {α : Type} [MeasureSpace α] {n c} {f : ℕ → α → ℝ} (h : ∀ i<n, Bd (f i)) : Bd (lc n c f) := memLp_finset_sum _ fun i k => (h i (mem_range.1 k)).const_mul _
lemma hga {a} (h : 0<a) (c) : HI (ga a c) (√(π/a)^3) :=
  (HI.tp fun k => (hmo h 0).comp (measurePreserving_sub_right volume (c k))).c (by simp [gat,g1]) (by simp [mo])
lemma gamul {a b : ℝ} (h : 0<a+b) (A B x) : ga a A x*ga b B x = ga (a*b/(a+b)) A B*ga (a+b) ((a+b)⁻¹•(a•A+b•B)) x := by
  simp only [ga,nsq,← exp_add]; congr 1; simp; field_simp; ring
lemma l2ga {a} (h : 0<a) (c : Space) : L2 (ga a c) := by
  have := l2tp (fun k => cp1 a (c k) 0) fun k => l2p h (c k) 0
  convert this using 1; funext x; simp [gat,tp,p1]
end
section

lemma rot (t : ℝ) : MeasurePreserving (fun x : Space × Space => (cos t•x.1+sin t•x.2,cos t•x.2-sin t•x.1)) := by
  let L : WithLp 2 (Space × Space) →ₗᵢ[ℝ] WithLp 2 (Space × Space) :=
   { toFun := fun x => WithLp.toLp 2 (cos t•x.fst+sin t•x.snd,cos t•x.snd-sin t•x.fst)
     map_add' := by intro x y; rw [← WithLp.toLp_add]; congr 1; simp; /-> x y : WithLp 2 (Space × Space)  ⊢ cos t • x.fst + cos t • y.fst + (sin t • x.snd + sin t • y.snd) = cos t • x.fst + sin t • x.snd + (cos t • y.fst + sin t • y.snd) ∧ cos t • x.snd + cos t • y.snd - (sin t • x.fst + sin t • y.fst) = cos t • x.snd - sin t • x.fst + (cos t • y.snd - sin t • y.fst) -/ constructor <;> module
     map_smul' := by intro c y; rw [← WithLp.toLp_smul]; congr 1; simp; /-> c : ℝ;  y : WithLp 2 (Space × Space)  ⊢ cos t • c • y.fst + sin t • c • y.snd = c • cos t • y.fst + c • sin t • y.snd ∧ cos t • c • y.snd - sin t • c • y.fst = c • (cos t • y.snd - sin t • y.fst) -/ constructor <;> module
     norm_map' := by
      --> ⊢ ∀ (x : WithLp 2 (Space × Space)), ‖{ toFun := fun x => WithLp.toLp 2 (cos t • x.fst + sin t • x.snd, cos t • x.snd - sin t • x.fst), map_add' := ⋯, map_smul' := ⋯ } x‖ = ‖x‖
      intro x; rw [← sq_eq_sq₀ (norm_nonneg _) (norm_nonneg _)]
      --> x : WithLp 2 (Space × Space)  ⊢ … ^ 2 = ‖x‖ ^ 2
      simp only [WithLp.prod_norm_sq_eq_of_L2,nsq]; simp; ring_nf; simp only [sin_sq]; ring }
  exact (WithLp.volume_preserving_ofLp Space Space).comp ((L.toLinearIsometryEquiv rfl).measurePreserving.comp (WithLp.volume_preserving_toLp Space Space))
lemma fdsum (f x) (y : Space) : fderiv ℝ f x y = ∑ k, y k*pd k f x := by
  have : y = ∑ k, y k•ee k := by ext k; fin_cases k <;> simp [ee,Fin.sum_univ_three]
  conv_lhs => rw [this]
  simp [pd]
lemma hgr {V f} (b : Bd V) (h : H1 f) : HI (fun x => V x*gr f f x) (∫ x, V x*gr f f x) := hi ((hKi h h).i.mul_of_top_right b)
lemma poinc {a} (ha : 0<a) (c : Space) {f} (h : H1 f) : ip (fun x => ga a c x*f x) f ≤ ip (ga a c) f^2/√(π/a)^3+π^2/(8*a)*∫ x, ga a c x*gr f f x := by
  have T := measurePreserving_add_left volume c
  --> T : MeasurePreserving (fun x => c + x) volume volume
  have gc (x) : ga a c (c+x) = ga a 0 x := by simp [ga]
  have A := (hip (bdl (bdga ha.le c) h.l) h.l).comp T
  --> A : HI (fun x => ga a c (c + x) * f (c + x) * f (c + x)) (ip (fun x => ga a c x * f x) f)
  have B := (hip (l2ga ha c) h.l).comp T
  --> B : HI (fun x => ga a c (c + x) * f (c + x)) (ip (ga a c) f)
  have C := hga ha 0
  --> C : HI (ga a 0) (√(π / a) ^ 3)
  have M (k l : Fin 3) : HI (fun y : Space => y k*y l*ga a 0 y) (if k=l then √(π/a)^3/(2*a) else 0) := by
    refine (HI.tp fun i => hmo ha ((if i=k then 1 else 0)+(if i=l then 1 else 0))).c (fun y => ?_) ?_
    --> y : Space
    --> ⊢ y.ofLp k * y.ofLp l * ga a 0 y = ∏ i, y.ofLp i ^ ((if i = k then 1 else 0) + if i = l then 1 else 0) * rexp (-a * y.ofLp i ^ 2)
    · fin_cases k <;> fin_cases l <;> simp [gat,g1,Fin.prod_univ_three] <;> ring
    --> ⊢ … = ∏ i, √(π / a) * (mo ((if i = k then 1 else 0) + if i = l then 1 else 0) / a ^ (((if i = k then 1 else 0) + if i = l then 1 else 0) / 2))
    · generalize √(π/a)=s; /-> s : ℝ  ⊢ (if k = l then s ^ 3 / (2 * a) else 0) = ∏ i, s * … -/ fin_cases k <;> fin_cases l <;> simp [mo,Fin.prod_univ_three] <;> ring
  have P (k l) := hip (bdl (bdga ha.le c) (h.p k)) (h.p l)
  --> P : ∀ (k l : Fin 3), HI (fun x => ga a c x * pd k f x * pd l f x) (ip (fun x => ga a c x * pd k f x) (pd l f))
  have G := (hgr (bdga ha.le c) h).eq ((HI.sum univ fun k _ => P k k).mul (1/2)) (fun x => by simp only [gr,mul_sum]; /-> x : Space  ⊢ ∑ i, ga a c x * (1 / 2 * (pd i f x * pd i f x)) = ∑ i, 1 / 2 * (ga a c x * pd i f x * pd i f x) -/ sr)
  --> G : ∫ (x : Space), ga a c x * gr f f x = 1 / 2 * ∑ i, ip (fun x => ga a c x * pd i f x) (pd i f)
  generalize (∫ x, ga a c x*gr f f x) = g at *
  --> g : ℝ;  G : g = 1 / 2 * ∑ i, ip (fun x => ga a c x * pd i f x) (pd i f)
  --> ⊢ ip (fun x => ga a c x * f x) f ≤ ip (ga a c) f ^ 2 / √(π / a) ^ 3 + π ^ 2 / (8 * a) * g
  have hs : 0<√(π/a)^3 := by positivity
  generalize √(π/a)^3=s at *
  --> s : ℝ;  C : HI (ga a 0) s
  --> M : ∀ (k l : Fin 3), HI (fun y => y.ofLp k * y.ofLp l * ga a 0 y) (if k = l then s / (2 * a) else 0)
  --> hs : 0 < s  ⊢ ip (fun x => ga a c x * f x) f ≤ ip (ga a c) f ^ 2 / s + π ^ 2 / (8 * a) * g
  have D : HI (fun x : Space × Space => ga a 0 x.1*ga a 0 x.2*(fderiv ℝ f (c+x.1) x.2)^2) (s/a*g) :=
    (HI.sum univ fun k _ => HI.sum univ fun l _ => ((P k l).comp T).prod (M k l)).c (fun x => by simp only [fdsum,gc,Fin.sum_univ_three]; ring) (by simp [G,Fin.sum_univ_three]; /-> ⊢ s / a * (2⁻¹ * (ip (fun x => ga a c x * pd 0 f x) (pd 0 f) + ip (fun x => ga a c x * pd 1 f x) (pd 1 f) + ip (fun x => ga a c x * pd 2 f x) (pd 2 f))) = ip (fun x => ga a c x * pd 0 f x) (pd 0 f) * (s / (2 * a)) + ip (fun x => ga a c x * pd 1 f x) (pd 1 f) * (s / (2 * a)) + ip (fun x => ga a c x * pd 2 f x) (pd 2 f) * (s / (2 * a)) -/ ring)
  let d (t : ℝ) (x : Space × Space) := fderiv ℝ f (c+(cos t•x.1+sin t•x.2)) (cos t•x.2-sin t•x.1)
  have cd : Continuous (uncurry d) := ((h.s.continuous_fderiv (by simp)).comp (by fun_prop)).clm_apply (by fun_prop)
  let F (t : ℝ) (x : Space × Space) := ga a 0 x.1*ga a 0 x.2*d t x^2
  have E (t) : HI (F t) (s/a*g) := by
    refine (D.comp (rot t)).c (fun x => ?_) rfl
    --> x : Space × Space
    --> ⊢ F t x = ga a 0 (cos t • x.1 + sin t • x.2, cos t • x.2 - sin t • x.1).1 * ga a 0 (cos t • x.1 + sin t • x.2, cos t • x.2 - sin t • x.1).2 * (fderiv ℝ f (c + (cos t • x.1 + sin t • x.2, cos t • x.2 - sin t • x.1).1)) (cos t • x.1 + sin t • x.2, cos t • x.2 - sin t • x.1).2 ^ 2
    dsimp only [F]; congr 1; simp only [ga,← exp_add,nsq]; congr 1; simp; ring_nf; simp only [sin_sq]; ring
  have I : Integrable (uncurry F) ((volume.restrict (Set.Ioc 0 (π/2))).prod volume) := by
    refine (integrable_prod_iff (Continuous.aestronglyMeasurable (Continuous.mul (by unfold ga; fun_prop) (cd.pow 2)))).2 ⟨ae_of_all _ fun t => (E t).i,?_⟩
    --> ⊢ Integrable (fun x => ∫ (y : Space × Space), ‖((fun a_1 => ga a 0 a_1.2.1 * ga a 0 a_1.2.2) * uncurry d ^ 2) (x, y)‖ ∂volume) …
    have this (t x) : ‖F t x‖=F t x := norm_of_nonneg (by simp only [F,ga]; /-> t : ℝ;  x : Space × Space  ⊢ 0 ≤ rexp (-a * ‖x.1 - 0‖ ^ 2) * rexp (-a * ‖x.2 - 0‖ ^ 2) * d t x ^ 2 -/ positivity)
    show Integrable (fun t => ∫ x, ‖F t x‖) _
    --> ⊢ Integrable (fun t => ∫ (x : Space × Space), ‖F t x‖) (volume.restrict (Set.Ioc 0 (π / 2)))
    simp only [this,(E _).e]; /-> ⊢ Integrable (fun t => s / a * g) (volume.restrict (Set.Ioc 0 (π / 2))) -/ exact integrable_const _
  have p : 0<π/2 := by positivity
  have J : HI (fun x => ∫ t in Set.Ioc 0 (π/2), F t x) (π/2*(s/a*g)) := ⟨I.integral_prod_right,by rw [← integral_integral_swap I]; /-> ⊢ ∫ (x : ℝ) in Set.Ioc 0 (π / 2), ∫ (y : Space × Space), F x y = π / 2 * (s / a * g) -/ simp [(E _).e,p.le]⟩
  have := (((A.prod C).add (C.prod A)).sub ((B.prod B).mul 2)).le (J.mul (π/2)) (fun x => by
    --> x : Space × Space
    --> ⊢ ga a c (c + x.1) * f (c + x.1) * f (c + x.1) * ga a 0 x.2 + ga a 0 x.1 * (ga a c (c + x.2) * f (c + x.2) * f (c + x.2)) - 2 * (ga a c (c + x.1) * f (c + x.1) * (ga a c (c + x.2) * f (c + x.2))) ≤ π / 2 * ∫ (t : ℝ) in Set.Ioc 0 (π / 2), F t x
    have c1 : Continuous fun t => d t x := cd.uncurry_right x
    let w := f (c+x.2)-f (c+x.1)
    have e : ∫ t in 0..π/2, d t x = w := by
      rw [intervalIntegral.integral_eq_sub_of_hasDerivAt (f:=fun t => f (c+(cos t•x.1+sin t•x.2))) _ (c1.intervalIntegrable _ _)]
      --> ⊢ f (c + (cos (π / 2) • x.1 + sin (π / 2) • x.2)) - f (c + (cos 0 • x.1 + sin 0 • x.2)) = w
      · simp [w]
      --> ⊢ ∀ x_1 ∈ Set.uIcc 0 (π / 2), HasDerivAt (fun t => f (c + (cos t • x.1 + sin t • x.2))) (d x_1 x) x_1
      intro t _
      --> t : ℝ;  a✝ : t ∈ Set.uIcc 0 (π / 2)
      --> ⊢ HasDerivAt (fun t => f (c + (cos t • x.1 + sin t • x.2))) (d t x) t
      exact (h.d _).hasFDerivAt.comp_hasDerivAt t (((((hasDerivAt_cos t).smul_const x.1).fun_add ((hasDerivAt_sin t).smul_const x.2)).const_add c).congr_deriv (by module))
    have k := intervalIntegral.integral_mono (μ:=volume) (f:=fun t => π*w*d t x-w^2) (g:=fun t => (π/2)^2*d t x^2) p.le (Continuous.intervalIntegrable (by fun_prop) _ _) (Continuous.intervalIntegrable (by fun_prop) _ _) (fun t => by nlinarith [sq_nonneg (π/2*d t x-w)])
    --> k : ∫ (u : ℝ) in 0..π / 2, π * w * d u x - w ^ 2 ≤ ∫ (u : ℝ) in 0..π / 2, (π / 2) ^ 2 * d u x ^ 2
    rw [intervalIntegral.integral_sub (Continuous.intervalIntegrable (by fun_prop) _ _) intervalIntegrable_const,intervalIntegral.integral_const_mul,intervalIntegral.integral_const_mul,e,intervalIntegral.integral_const,intervalIntegral.integral_of_le p.le,smul_eq_mul] at k
    --> k : π * w * w - (π / 2 - 0) * w ^ 2 ≤ (π / 2) ^ 2 * ∫ (x_1 : ℝ) in Set.Ioc 0 (π / 2), d x_1 x ^ 2 ∂volume
    have k : w^2 ≤ π/2*∫ t in Set.Ioc 0 (π/2), d t x^2 := le_of_mul_le_mul_left (by linarith) p
    have := mul_le_mul_of_nonneg_left k (show 0≤ga a 0 x.1*ga a 0 x.2 by unfold ga; /-> ⊢ 0 ≤ rexp (-a * ‖x.1 - 0‖ ^ 2) * rexp (-a * ‖x.2 - 0‖ ^ 2) -/ positivity)
    --> this : ga a 0 x.1 * ga a 0 x.2 * w ^ 2 ≤ ga a 0 x.1 * ga a 0 x.2 * (π / 2 * ∫ (t : ℝ) in Set.Ioc 0 (π / 2), d t x ^ 2)
    simp only [F,gc,integral_const_mul,w] at this ⊢; /-> this : ga a 0 x.1 * ga a 0 x.2 * (f (c + x.2) - f (c + x.1)) ^ 2 ≤ …  ⊢ ga a 0 x.1 * f (c + x.1) * f (c + x.1) * ga a 0 x.2 + ga a 0 x.1 * (ga a 0 x.2 * f (c + x.2) * f (c + x.2)) - 2 * (ga a 0 x.1 * f (c + x.1) * (ga a 0 x.2 * f (c + x.2))) ≤ π / 2 * (ga a 0 x.1 * ga a 0 x.2 * ∫ (a : ℝ) in Set.Ioc 0 (π / 2), d a x ^ 2) -/ linarith)
  --> this : ip (fun x => ga a c x * f x) f * s + s * ip (fun x => ga a c x * f x) f - 2 * (ip (ga a c) f * ip (ga a c) f) ≤ π / 2 * (π / 2 * (s / a * g))
  apply le_of_mul_le_mul_left _ hs
  --> ⊢ s * ip (fun x => ga a c x * f x) f ≤ s * (ip (ga a c) f ^ 2 / s + π ^ 2 / (8 * a) * g)
  rw [mul_add,mul_div_cancel₀ _ hs.ne']; /-> ⊢ s * ip (fun x => ga a c x * f x) f ≤ ip (ga a c) f ^ 2 + s * (π ^ 2 / (8 * a) * g) -/ linear_combination this/2

lemma lehm {V f u du w dw p : Space → ℝ} {τ η δ P : ℝ} (hV : Bd V) (hp : H1 p) (hu : Lap u du) (hw : Lap w dw) (hf : L2 f) (hη : 0<η) (hδ : 0<δ)
    (Hu e : Space → ℝ) (e1 : ∀ x, Hu x=τ*du x+V x*u x) (e2 : ∀ x, e x=Hu x+dw x)
    (ap : ∀ r, H1 r → (∀ x, r x=p x-u x) → δ*ip r r ≤ (τ-η)*Ki r r+ip (fun x => V x*r x) r+P) :
    ip Hu u-ip dw w/η+2*(ip f p-ip f u)-(ip e e-2*ip f e+ip f f)/δ-P ≤ τ*Ki p p+ip (fun x => V x*p x) p := by
  let r := fun x => p x-u x
  have d (k x) : pd k r x = pd k p x-pd k u x := by simp [pd,r,fderiv_fun_sub (hp.d x) (hu.h.d x)]
  have hr : H1 r := ⟨hp.s.sub hu.h.s,hp.l.sub hu.h.l,fun k => by rw [funext (d k)]; /-> k : Fin 3  ⊢ L2 fun x => pd k p x - pd k u x -/ exact (hp.p k).sub (hu.h.p k)⟩
  have lH : L2 Hu := by rw [funext e1]; /-> ⊢ L2 fun x => τ * du x + V x * u x -/ exact (hu.l.const_mul _).add (bdl hV hu.h.l)
  have le : L2 e := by rw [funext e2]; /-> ⊢ L2 fun x => Hu x + dw x -/ exact lH.add hw.l
  have sq {t : ℝ} (h : 0<t) (a b : ℝ) : 2*(b*a) ≤ t*(a*a)+t⁻¹*(b*b) := by field_simp; /-> ⊢ 2 * b * a * t ≤ a ^ 2 * t ^ 2 + b ^ 2 -/ nlinarith [sq_nonneg (t*a-b)]
  have a := ap r hr fun _ => rfl
  --> a : δ * ip r r ≤ (τ - η) * Ki r r + ip (fun x => V x * r x) r + P
  have b := (hKi hp hp).eq (((hKi hr hr).add ((hKi hu.h hr).mul 2)).add (hKi hu.h hu.h)) (fun x => by simp only [gr,d,Fin.sum_univ_three]; /-> x : Space  ⊢ (long) -/ ring)
  --> b : Ki p p = Ki r r + 2 * Ki u r + Ki u u
  have c := ((hKi hw.h hr).mul 2).le (((hKi hr hr).mul η).add ((hKi hw.h hw.h).mul η⁻¹)) (fun x => by
    --> x : Space  ⊢ 2 * gr w r x ≤ η * gr r r x + η⁻¹ * gr w w x
    simp only [gr,Fin.sum_univ_three]; have this (k) := sq hη (pd k r x) (pd k w x); /-> this : ∀ (k : Fin 3), 2 * (pd k w x * pd k r x) ≤ η * (pd k r x * pd k r x) + η⁻¹ * (pd k w x * pd k w x)  ⊢ 2 * (1 / 2 * (pd 0 w x * pd 0 r x + pd 1 w x * pd 1 r x + pd 2 w x * pd 2 r x)) ≤ η * (1 / 2 * (pd 0 r x * pd 0 r x + pd 1 r x * pd 1 r x + pd 2 r x * pd 2 r x)) + η⁻¹ * (1 / 2 * (pd 0 w x * pd 0 w x + pd 1 w x * pd 1 w x + pd 2 w x * pd 2 w x)) -/ linarith [this 0,this 1,this 2])
  --> c : 2 * Ki w r ≤ η * Ki r r + η⁻¹ * Ki w w
  rw [hu.e _ hr,hu.e _ hu.h] at b; rw [hw.e _ hr,hw.e _ hw.h] at c
  --> b : Ki p p = Ki r r + 2 * ip du r + ip du u;  c : 2 * ip dw r ≤ η * Ki r r + η⁻¹ * ip dw w
  have g := (((hip lH hu.h.l).add (((hip hf hp.l).sub (hip hf hu.h.l)).mul 2)).add (hip (bdl hV hr.l) hr.l)).le
    ((((((((hip le le).sub ((hip hf le).mul 2)).add (hip hf hf)).mul δ⁻¹).add ((hip hr.l hr.l).mul δ)).add (hip (bdl hV hp.l) hp.l)).add ((hip hw.l hr.l).mul 2)).add ((((hip hu.l hr.l).mul 2).add (hip hu.l hu.h.l)).mul τ)) (fun x => by
      --> x : Space
      --> ⊢ Hu x * u x + 2 * (f x * p x - f x * u x) + V x * r x * r x ≤ δ⁻¹ * (e x * e x - 2 * (f x * e x) + f x * f x) + δ * (r x * r x) + V x * p x * p x + 2 * (dw x * r x) + τ * (2 * (du x * r x) + du x * u x)
      have := sq hδ (r x) (f x-e x); simp only [e2,e1,r] at this ⊢; linarith)
  --> g : ip Hu u + 2 * (ip f p - ip f u) + ip (fun x => V x * r x) r ≤ δ⁻¹ * (ip e e - 2 * ip f e + ip f f) + δ * ip r r + ip (fun x => V x * p x) p + 2 * ip dw r + τ * (2 * ip du r + ip du u)
  rw [b]; /-> ⊢ … ≤ τ * (Ki r r + 2 * ip du r + ip du u) + ip (fun x => V x * p x) p -/ linear_combination a+c+g

abbrev Cf := Fin 14 → Space
instance : (volume : Measure Cf).IsAddHaarMeasure := Measure.pi.isAddHaarMeasure _
def Dn (i : Fin 14) (k : Fin 3) (p : Cf → ℝ) (x : Cf) := fderiv ℝ p x (Pi.single i (ee k))
def kn (i : Fin 14) (p : Cf → ℝ) (x : Cf) := 1/2*∑ k, Dn i k p x*Dn i k p x
structure Ts (p : Cf → ℝ) : Prop where
  s : ContDiff ℝ (⊤:ℕ∞) p
  c : HasCompactSupport p
lemma Ts.l {p} (h : Ts p) : L2 p := h.s.continuous.memLp_of_hasCompactSupport h.c
lemma Ts.d {p} (h : Ts p) (i k) : Continuous (Dn i k p) := (h.s.continuous_fderiv (by simp)).clm_apply continuous_const
lemma Ts.k {p} (h : Ts p) (i) : HI (kn i p) (∫ x, kn i p x) :=
  have l (k) : L2 (Dn i k p) := (h.d i k).memLp_of_hasCompactSupport (h.c.fderiv_apply ℝ _)
  hi ((HI.sum univ fun k _ => hip (l k) (l k)).mul _).i
def ex (p V : Cf → ℝ) := ∫ x, V x*p x^2
lemma Ts.x {p V} (h : Ts p) (c : Continuous V) : HI (fun x => V x*p x^2) (ex p V) :=
  hi ((c.mul (h.s.continuous.pow 2)).integrable_of_hasCompactSupport (by rw [sq]; /-> ⊢ HasCompactSupport (V * (p * p)) -/ exact h.c.mul_left.mul_left))
lemma hardy0 {p} (h : Ts p) (i) (L : Cf →L[ℝ] Space) (c : Space) (hL : ∀ y, L (Pi.single i y)=y) {t : ℝ} (ht : 0<t) : ex p (fun x => (‖L x-c‖^2+t)⁻¹) ≤ 8*∫ x, kn i p x := by
  let s (x) := (‖L x-c‖^2+t)⁻¹
  have ne (x) : ‖L x-c‖^2+t≠0 := by positivity
  have ss : ContDiff ℝ (⊤:ℕ∞) s := (((L.contDiff.sub contDiff_const).norm_sq ℝ).add contDiff_const).inv ne
  let F (k : Fin 3) (x) := (L x-c) k*s x*p x*p x
  have tF (k) : Ts (F k) := ⟨((((EuclideanSpace.proj k : Space →L[ℝ] ℝ).contDiff.comp (L.contDiff.sub contDiff_const)).mul ss).mul h.s).mul h.s,h.c.mul_left⟩
  have Z (k) : HI (Dn i k (F k)) 0 := by
    have I : Integrable (Dn i k (F k)) := ((tF k).d i k).integrable_of_hasCompactSupport ((tF k).c.fderiv_apply ℝ _)
    have := integral_mul_fderiv_eq_neg_fderiv_mul_of_integrable (μ:=volume) (f:=fun _ => (1:ℝ)) (g:=F k) (v:=Pi.single i (ee k)) (by simp) (I.const_mul 1) (((tF k).s.continuous.integrable_of_hasCompactSupport (tF k).c).const_mul 1) (by simp) (fun x _ => (tF k).s.differentiable (by simp) x)
    --> this : ∫ (x : Cf), 1 * (fderiv ℝ (F k) x) (Pi.single i (ee k)) = -∫ (x : Cf), (fderiv ℝ (fun x => 1) x) (Pi.single i (ee k)) * F k x
    exact ⟨I,by simpa [Dn] using this⟩
  have D (k x) : Dn i k (F k) x = (s x-2*(L x-c) k^2*s x^2)*p x^2+2*(L x-c) k*s x*p x*Dn i k p x := by
    have a := (L.hasFDerivAt (x:=x)).sub_const c
    --> a : HasFDerivAt (fun x => L x - c) L x
    have b := (h.s.differentiable (by simp) x).hasFDerivAt
    --> b : HasFDerivAt p (fderiv ℝ p x) x
    have : HasFDerivAt (F k) _ x := ((((EuclideanSpace.proj k : Space →L[ℝ] ℝ).hasFDerivAt.comp x a).fun_mul ((hasDerivAt_inv (ne x)).comp_hasFDerivAt x (a.norm_sq.add_const t))).fun_mul b).fun_mul b
    rw [Dn,this.fderiv]; simp [hL,ee,Dn,s,EuclideanSpace.inner_single_right,← inv_pow]; ring
  have := (h.x ss.continuous).le (((HI.sum univ fun k _ => Z k).mul 2).add ((h.k i).mul 8)) (fun x => by
    --> x : Cf  ⊢ s x * p x ^ 2 ≤ 2 * ∑ i_1, Dn i i_1 (F i_1) x + 8 * kn i p x
    have e : s x*(‖L x-c‖^2+t)=1 := inv_mul_cancel₀ (ne x)
    have q (k) := sq_nonneg ((L x-c) k*s x*p x+2*Dn i k p x)
    --> q : ∀ (k : Fin 3), 0 ≤ ((L x - c).ofLp k * s x * p x + 2 * Dn i k p x) ^ 2
    have r : 0≤t*s x^2*p x^2 := by positivity
    simp only [D,kn,Fin.sum_univ_three]; rw [nsq] at e
    --> e : s x * ((L x - c).ofLp 0 ^ 2 + (L x - c).ofLp 1 ^ 2 + (L x - c).ofLp 2 ^ 2 + t) = 1  ⊢ (long)
    linear_combination q 0+q 1+q 2+5*r+5*s x*p x^2*e)
  --> this : ex p s ≤ 2 * ∑ i, 0 + 8 * ∫ (x : Cf), kn i p x
  simpa using this
lemma aene (i) (L : Cf →L[ℝ] Space) (c : Space) (hL : ∀ y, L (Pi.single i y)=y) : ∀ᵐ x, 0<‖L x-c‖ := …  -- left out, as it's much like another proof
lemma hardy {p} (h : Ts p) (i) (L : Cf →L[ℝ] Space) (c : Space) (hL : ∀ y, L (Pi.single i y)=y) {G : ℝ → ℝ} {ε : ℝ} (he : 0≤ε) (cG : Continuous G) (hG : ∀ r>0, 1/r≤G r+ε/r^2) :
    Integrable (fun x => 1/‖L x-c‖*p x^2) ∧ ex p (fun x => 1/‖L x-c‖) ≤ ex p (fun x => G ‖L x-c‖)+8*ε*∫ x, kn i p x := by
  have cp := h.s.continuous
  --> cp : Continuous p
  have X (n : ℕ) := h.x (V:=fun x => (‖L x-c‖^2+1/(n+1))⁻¹) (Continuous.inv₀ (by fun_prop) fun x => by positivity)
  --> X : ∀ (n : ℕ), HI (fun x => (‖L x - c‖ ^ 2 + 1 / (↑n + 1))⁻¹ * p x ^ 2) (ex p fun x => (‖L x - c‖ ^ 2 + 1 / (↑n + 1))⁻¹)
  have T := lintegral_tendsto_of_tendsto_of_monotone (F:=fun x => ENNReal.ofReal ((‖L x-c‖^2)⁻¹*p x^2)) (fun n => (X n).i.aemeasurable.ennreal_ofReal) (ae_of_all _ fun x a b k => by dsimp only; gcongr) ((aene i L c hL).mono fun x k =>
    ENNReal.tendsto_ofReal ((Filter.Tendsto.inv₀ (by simpa using tendsto_one_div_add_atTop_nhds_zero_nat.const_add (‖L x-c‖^2)) (by positivity)).mul_const _))
  --> T : Filter.Tendsto (fun n => ∫⁻ (x : Cf), ENNReal.ofReal ((‖L x - c‖ ^ 2 + 1 / (↑n + 1))⁻¹ * p x ^ 2)) Filter.atTop (nhds (∫⁻ (x : Cf), ENNReal.ofReal ((‖L x - c‖ ^ 2)⁻¹ * p x ^ 2)))
  have B := le_of_tendsto' (b:=ENNReal.ofReal (8*∫ x, kn i p x)) T fun n => by
    --> n : ℕ
    --> ⊢ ∫⁻ (x : Cf), ENNReal.ofReal ((‖L x - c‖ ^ 2 + 1 / (↑n + 1))⁻¹ * p x ^ 2) ≤ ENNReal.ofReal (8 * ∫ (x : Cf), kn i p x)
    rw [← ofReal_integral_eq_lintegral_ofReal (X n).i (ae_of_all _ fun x => by dsimp; /-> x : Cf  ⊢ 0 ≤ (‖L x - c‖ ^ 2 + 1 / (↑n + 1))⁻¹ * p x ^ 2 -/ positivity)]
    --> ⊢ ENNReal.ofReal (∫ (x : Cf), (‖L x - c‖ ^ 2 + 1 / (↑n + 1))⁻¹ * p x ^ 2) ≤ …
    exact ENNReal.ofReal_le_ofReal (hardy0 h i L c hL (by positivity))
  --> B : ∫⁻ (x : Cf), ENNReal.ofReal ((‖L x - c‖ ^ 2)⁻¹ * p x ^ 2) ≤ ENNReal.ofReal (8 * ∫ (x : Cf), kn i p x)
  have nn : 0 ≤ᵐ[volume] fun x => (‖L x-c‖^2)⁻¹*p x^2 := ae_of_all _ fun x => by dsimp; /-> x : Cf  ⊢ 0 ≤ (‖L x - c‖ ^ 2)⁻¹ * p x ^ 2 -/ positivity
  have I : Integrable fun x => (‖L x-c‖^2)⁻¹*p x^2 := ⟨by apply Measurable.aestronglyMeasurable; fun_prop,(hasFiniteIntegral_iff_ofReal nn).2 (B.trans_lt ENNReal.ofReal_lt_top)⟩
  rw [← ofReal_integral_eq_lintegral_ofReal I nn,ENNReal.ofReal_le_ofReal_iff (mul_nonneg (by norm_num) ((h.k i).nn fun x => by simp only [kn,← sq]; positivity))] at B
  --> B : ∫ (x : Cf), (‖L x - c‖ ^ 2)⁻¹ * p x ^ 2 ≤ 8 * ∫ (x : Cf), kn i p x
  have Y := (h.x (V:=fun x => G ‖L x-c‖) (by fun_prop)).add ((hi I).mul ε)
  --> Y : HI (fun x => G ‖L x - c‖ * p x ^ 2 + ε * ((‖L x - c‖ ^ 2)⁻¹ * p x ^ 2)) ((ex p fun x => G ‖L x - c‖) + ε * ∫ (x : Cf), (‖L x - c‖ ^ 2)⁻¹ * p x ^ 2)
  have l : ∀ᵐ x, 1/‖L x-c‖*p x^2 ≤ G ‖L x-c‖*p x^2+ε*((‖L x-c‖^2)⁻¹*p x^2) := (aene i L c hL).mono fun x k => by linear_combination p x^2*hG _ k
  have J : Integrable fun x => 1/‖L x-c‖*p x^2 := Y.i.mono' (by apply Measurable.aestronglyMeasurable; fun_prop) (l.mono fun x k => by rwa [norm_of_nonneg (by positivity)])
  exact ⟨J,((hi J).ale Y l).trans (by nlinarith)⟩
lemma Dn_eq {p : Cf → ℝ} (h : Differentiable ℝ p) (i k x y) : Dn i k p (update x i y) = pd k (fun y => p (update x i y)) y := by
  have : HasFDerivAt (fun y => p (update x i y)) _ y := (h _).hasFDerivAt.comp y (hasFDerivAt_update x y)
  --> this : HasFDerivAt (fun y => p (update x i y)) (fderiv ℝ p (update x i y) ∘SL ContinuousLinearMap.pi (Pi.single i (ContinuousLinearMap.id ℝ Space))) y
  rw [pd,this.fderiv,Dn,ContinuousLinearMap.comp_apply]; congr 1; funext j
  --> j : Fin 14
  --> ⊢ Pi.single i (ee k) j = (ContinuousLinearMap.pi (Pi.single i (ContinuousLinearMap.id ℝ Space))) (ee k) j
  by_cases e : j=i <;> simp [e,Pi.single_apply]
lemma Ts.h1 {p} (h : Ts p) (x i) : H1 fun y => p (update x i y) := by
  have s : ContDiff ℝ (⊤:ℕ∞) fun y => p (update x i y) := h.s.comp (contDiff_update _ x i)
  have c : HasCompactSupport fun y => p (update x i y) := h.c.comp_isClosedEmbedding (isClosedEmbedding_update x i)
  exact ⟨s,s.continuous.memLp_of_hasCompactSupport c,fun k => ((s.continuous_fderiv (by simp)).clm_apply continuous_const).memLp_of_hasCompactSupport (c.fderiv_apply ℝ _)⟩

lemma cutoff {p V : Cf → ℝ} {τ : ℝ} (s : ContDiff ℝ (⊤:ℕ∞) p) (l : L2 p) (d : ∀ i k, L2 (Dn i k p)) (a : Pauli 7 p) (b : Bd V)
    (H : ∀ q, Ts q → Pauli 7 q → 0 ≤ τ*(∑ i, ∫ x, kn i q x)+ex q V) : 0 ≤ τ*(∑ i, ∫ x, kn i p x)+ex p V := by
  let B : ContDiffBump (0:Space) := default
  let χ (x : Cf) := ∏ i, B (x i)
  have T : Ts χ := ⟨contDiff_prod fun i _ => B.contDiff.comp (contDiff_apply ℝ Space i),HasCompactSupport.intro (isCompact_univ_pi fun _ => B.hasCompactSupport) fun x h => by
    --> x : Cf;  h : x ∉ Set.univ.pi fun x => tsupport ↑B  ⊢ χ x = 0
    simp only [Set.mem_univ_pi,not_forall] at h; obtain ⟨i,h⟩ := h; /-> i : Fin 14;  h : x i ∉ tsupport ↑B -/ exact prod_eq_zero (mem_univ i) (image_eq_zero_of_notMem_tsupport h)⟩
  have c0 : χ 0=1 := by simp [χ,B.one_of_mem_closedBall (Metric.mem_closedBall_self B.rIn_pos.le)]
  have cc := T.s.continuous
  --> cc : Continuous χ
  have K {f g : Cf → ℝ} (hf : Integrable f) (c : Continuous g) (k : HasCompactSupport g) : ∃ F : ℝ → ℝ, Continuous F ∧ ∀ t, HI (fun x => g (t•x)*f x) (F t) := by
    obtain ⟨C,h⟩ := c.bounded_above_of_compact_support k
    --> C : ℝ;  h : ∀ (x : Cf), ‖g x‖ ≤ C
    have I (t : ℝ) : Integrable fun x => g (t•x)*f x := hf.bdd_mul (by apply Continuous.aestronglyMeasurable; fun_prop) (ae_of_all _ fun x => h _)
    exact ⟨_,continuous_of_dominated (fun t => (I t).1) (fun t => ae_of_all _ fun x => by rw [norm_mul]; exact mul_le_mul_of_nonneg_right (h _) (norm_nonneg _)) (hf.norm.const_mul C) (ae_of_all _ fun x => by fun_prop),fun t => hi (I t)⟩
  let q (t : ℝ) (x) := χ (t•x)*p x
  have D (t i k x) : Dn i k (q t) x = χ (t•x)*Dn i k p x+t*Dn i k χ (t•x)*p x := by
    have : HasFDerivAt (q t) _ x := ((T.s.differentiable (by simp) _).hasFDerivAt.comp x ((hasFDerivAt_id x).const_smul t)).fun_mul (s.differentiable (by simp) x).hasFDerivAt
    --> this : HasFDerivAt (q t) ((χ ∘ (t • id)) x • fderiv ℝ p x + p x • fderiv ℝ χ ((t • id) x) ∘SL (t • ContinuousLinearMap.id ℝ Cf)) x
    rw [Dn,this.fderiv]; simp [Dn]; /-> ⊢ p x * (t * (fderiv ℝ χ (t • x)) (Pi.single i (ee k))) = t * (fderiv ℝ χ (t • x)) (Pi.single i (ee k)) * p x -/ ring
  have c1 (i) : Continuous fun t => ∫ x, kn i (q t) x := by
    choose F cF hF using fun k => K (hip (d i k) (d i k)).i (cc.mul cc) T.c.mul_left
    --> F : Fin 3 → ℝ → ℝ;  cF : ∀ (k : Fin 3), Continuous (F k)
    --> hF : ∀ (k : Fin 3) (t : ℝ), HI (fun x => (χ * χ) (t • x) * (Dn i k p x * Dn i k p x)) (F k t)
    choose G cG hG using fun k => K (hip (d i k) l).i ((T.d i k).mul cc) T.c.mul_left
    --> G : Fin 3 → ℝ → ℝ;  cG : ∀ (k : Fin 3), Continuous (G k)
    --> hG : ∀ (k : Fin 3) (t : ℝ), HI (fun x => (Dn i k χ * χ) (t • x) * (Dn i k p x * p x)) (G k t)
    choose J cJ hJ using fun k => K (hip l l).i ((T.d i k).mul (T.d i k)) (T.c.fderiv_apply ℝ _).mul_left
    --> J : Fin 3 → ℝ → ℝ;  cJ : ∀ (k : Fin 3), Continuous (J k)
    --> hJ : ∀ (k : Fin 3) (t : ℝ), HI (fun x => (Dn i k χ * Dn i k χ) (t • x) * (p x * p x)) (J k t)
    have this (t) := (((HI.sum univ fun k _ => ((hF k t).add ((hG k t).mul (2*t))).add ((hJ k t).mul (t^2))).mul (1/2)).c (g:=kn i (q t)) (fun x => by simp only [kn,D,Pi.mul_apply]; congr 1; sr) rfl).e
    --> this : ∀ (t : ℝ), ∫ (x : Cf), kn i (q t) x = 1 / 2 * ∑ i, (F i t + 2 * t * G i t + t ^ 2 * J i t)
    simp only [this]; /-> ⊢ Continuous fun t => 1 / 2 * ∑ i, (F i t + 2 * t * G i t + t ^ 2 * J i t) -/ fun_prop
  have c2 : Continuous fun t => ex (q t) V := by
    obtain ⟨F,c,h⟩ := K (hip (bdl b l) l).i (cc.mul cc) T.c.mul_left
    --> F : ℝ → ℝ;  c : Continuous F;  h : ∀ (t : ℝ), HI (fun x => (χ * χ) (t • x) * (V x * p x * p x)) (F t)
    exact c.congr fun t => ((h t).c (fun x => by simp [q]; ring) rfl).e.symm
  have c := ((continuous_finset_sum univ fun i _ => c1 i).const_mul τ).add c2
  --> c : Continuous ((fun x => τ * ∑ i, ∫ (x_1 : Cf), kn i (q x) x_1) + fun t => ex (q t) V)
  have := ge_of_tendsto (b:=0) ((c.tendsto 0).mono_left (nhdsWithin_le_nhds (s:={0}ᶜ))) (eventually_nhdsWithin_of_forall fun t ht => H (q t) ⟨(T.s.comp (contDiff_const_smul t)).mul s,(T.c.comp_smul ht).mul_right⟩ fun i j u v x => by
    --> t : ℝ;  ht : t ∈ {0}ᶜ;  i j : Fin 14;  u : i ≠ j;  v : ↑i < 7 ↔ ↑j < 7;  x : Fin 14 → Space
    --> ⊢ q t (x ∘ ⇑(Equiv.swap i j)) = -q t x
    simp only [q,a i j u v,mul_neg]; congr 2; /-> ⊢ χ (t • x ∘ ⇑(Equiv.swap i j)) = χ (t • x) -/ exact Equiv.prod_comp (Equiv.swap i j) fun i => B (t•x i))
  --> this : 0 ≤ ((fun x => τ * ∑ i, ∫ (x_1 : Cf), kn i (q x) x_1) + fun t => ex (q t) V) 0
  simpa [q,c0] using this
end
section

def rho (y : Space) := (√(π/1)^3)⁻¹*ga 1 0 y
lemma rho0 (y) : 0≤rho y := by unfold rho ga; /-> ⊢ 0 ≤ (√(π / 1) ^ 3)⁻¹ * rexp (-1 * ‖y - 0‖ ^ 2) -/ positivity
lemma HI.m1 {F : Cf → ℝ} {a} (h : HI F a) (i) : HI (fun x : Cf => rho (x i)*∫ y, F (update x i y)) a := by
  have r : HI rho 1 := ((hga one_pos 0).mul _).c (fun _ => rfl) (inv_mul_cancel₀ (by positivity)).symm
  have m := volume_preserving_piFinSuccAbove (fun _ : Fin 14 => Space) i
  --> m : MeasurePreserving (⇑(MeasurableEquiv.piFinSuccAbove (fun x => Space) i)) volume volume
  have k := h.comp m.symm
  --> k : HI (fun x => F ((MeasurableEquiv.piFinSuccAbove (fun x => Space) i).symm x)) a
  have l : HI _ a := ⟨k.i.integral_prod_right,(integral_prod_symm _ k.i).symm.trans k.e⟩
  --> l : HI (fun y => ∫ (x : Space), F ((MeasurableEquiv.piFinSuccAbove (fun x => Space) i).symm (x, y))) a
  refine ((r.prod l).comp m).c (fun x => ?_) (by simp)
  --> x : Fin (13 + 1) → Space
  --> ⊢ … = rho ((MeasurableEquiv.piFinSuccAbove (fun x => Space) i) x).1 * ∫ (x_1 : Space), F ((MeasurableEquiv.piFinSuccAbove (fun x => Space) i).symm (x_1, ((MeasurableEquiv.piFinSuccAbove (fun x => Space) i) x).2))
  simp [MeasurableEquiv.piFinSuccAbove,Fin.insertNthEquiv]
def u2 (x : Cf) (i j : Fin 14) (y z : Space) : Cf := update (update x i y) j z
lemma u2i {i j} (h : j≠i) (x y z) : u2 x i j y z i=y := by simp [u2,h.symm]
lemma u2j (i j x y z) : u2 x i j y z j=z := by simp [u2]
lemma u2a {i j} (h : j≠i) (x y z w) : update (u2 x i j y z) i w=u2 x i j w z := by simp [u2,update_comm h]
lemma u2b (i j x y z w) : update (u2 x i j y z) j w=u2 x i j y w := by simp [u2]
lemma u2s {i j} (h : j≠i) (x y z) : u2 x i j y z ∘ Equiv.swap i j=u2 x i j z y := by
  funext k; simp only [u2,comp,update_apply,Equiv.swap_apply_def]; /-> k : Fin 14  ⊢ (if (if k = i then j else if k = j then i else k) = j then z else if (if k = i then j else if k = j then i else k) = i then y else x (if k = i then j else if k = j then i else k)) = if k = j then y else if k = i then z else x k -/ grind
lemma HI.m2 {F : Cf → ℝ} {a} (h : HI F a) {i j} (n : j≠i) : HI (fun x : Cf => rho (x i)*rho (x j)*∫ y, ∫ z, F (u2 x i j y z)) a :=
  ((h.m1 j).m1 i).c (fun x => by simp only [update_of_ne n,integral_const_mul,u2,mul_assoc]) rfl
structure Ob (u : Space → ℝ) : Prop where
  c : Continuous u
  l : L2 u
lemma H1.o {u} (h : H1 u) : Ob u := ⟨h.s.continuous,h.l⟩
def sw (i j : Fin 14) (f : Cf → ℝ) (x : Cf) := f (x ∘ Equiv.swap i j)
lemma msw (i j : Fin 14) : MeasurePreserving fun x : Cf => x ∘ Equiv.swap i j :=
  (volume_measurePreserving_piCongrLeft (fun _ : Fin 14 => Space) (Equiv.swap i j)).symm
lemma lsw {f} (h : L2 f) (i j) : L2 (sw i j f) := h.comp_measurePreserving (msw i j)
def opp (i : Fin 14) := univ.filter fun j : Fin 14 => ¬(i.val<7 ↔ j.val<7)
lemma flipI {f} (h : L2 f) (i) (a : ∀ j k : Fin 14, j≠k → j≠i → k≠i → (j.val<7 ↔ k.val<7) → ∀ x, sw j k f x = -f x) : ∑ j ∈ opp i, ip f (sw i j f) ≤ ip f f := by
  have c : (opp i).card=7 := by clear a; revert i; /-> ⊢ ∀ (i : Fin 14), #(opp i) = 7 -/ decide
  have e (k) (hk : k ∈ opp i) (j) (hj : j ∈ opp i) : HI (fun x => sw i j f x*sw i k f x) ((if j=k then ip f f+ip f (sw i k f) else 0)-ip f (sw i k f)) := by
    split_ifs with e
    --> e : j = k  ⊢ HI (fun x => sw i j f x * sw i k f x) (ip f f + ip f (sw i k f) - ip f (sw i k f))
    · subst e; /-> hk : j ∈ opp i  ⊢ HI (fun x => sw i j f x * sw i j f x) (ip f f + ip f (sw i j f) - ip f (sw i j f)) -/ exact ((hip h h).comp (msw i j)).c (fun _ => rfl) (by ring)
    --> e : ¬j = k  ⊢ HI (fun x => sw i j f x * sw i k f x) (0 - ip f (sw i k f))
    simp only [opp,mem_filter,mem_univ,true_and] at hk hj
    --> hk : ¬(↑i < 7 ↔ ↑k < 7);  hj : ¬(↑i < 7 ↔ ↑j < 7)
    have u : j≠i := by grind
    have v : k≠i := by grind
    refine (((hip h (lsw h i k)).mul (-1)).comp (msw i j)).c (fun x => ?_) (by ring)
    --> x : Cf
    --> ⊢ sw i j f x * sw i k f x = -1 * (f (x ∘ ⇑(Equiv.swap i j)) * sw i k f (x ∘ ⇑(Equiv.swap i j)))
    have : (x ∘ Equiv.swap i j) ∘ Equiv.swap i k=(x ∘ Equiv.swap i k) ∘ Equiv.swap j k := by
      funext l; simp only [comp]; congr 1; clear a c hk hj; /-> l : Fin 14  ⊢ (Equiv.swap i j) ((Equiv.swap i k) l) = (Equiv.swap i k) ((Equiv.swap j k) l) -/ grind
    simp only [sw] at a ⊢; rw [this,a j k e u v (by tauto)]; /-> a : ∀ (j k : Fin 14), j ≠ k → j ≠ i → k ≠ i → (↑j < 7 ↔ ↑k < 7) → ∀ (x : Cf), f (x ∘ ⇑(Equiv.swap j k)) = -f x  ⊢ f (x ∘ ⇑(Equiv.swap i j)) * f (x ∘ ⇑(Equiv.swap i k)) = -1 * (f (x ∘ ⇑(Equiv.swap i j)) * -f (x ∘ ⇑(Equiv.swap i k))) -/ ring
  have := ((HI.sum (opp i) fun j _ => hip h (lsw h i j)).mul 2).le ((hip h h).add (HI.sum _ fun k hk => HI.sum _ (e k hk))) (fun x => by
    --> x : Cf
    --> ⊢ 2 * ∑ i_1 ∈ opp i, f x * sw i i_1 f x ≤ f x * f x + ∑ i_1 ∈ opp i, ∑ i_2 ∈ opp i, sw i i_2 f x * sw i i_1 f x
    simp only [← sum_mul,← mul_sum]; /-> ⊢ 2 * (f x * ∑ i_1 ∈ opp i, sw i i_1 f x) ≤ f x * f x + (∑ i_1 ∈ opp i, sw i i_1 f x) * ∑ i_1 ∈ opp i, sw i i_1 f x -/ nlinarith [sq_nonneg (f x-∑ j ∈ opp i, sw i j f x)])
  --> this : 2 * ∑ i_1 ∈ opp i, ip f (sw i i_1 f) ≤ ip f f + ∑ i_1 ∈ opp i, ∑ i_2 ∈ opp i, ((if i_2 = i_1 then ip f f + ip f (sw i i_1 f) else 0) - ip f (sw i i_1 f))
  simp [sum_add_distrib,c,← mul_sum] at this; /-> this : … ≤ ip f f + (7 * ip f f + ∑ i_1 ∈ opp i, ip f (sw i i_1 f) - 7 * ∑ i_1 ∈ opp i, ip f (sw i i_1 f)) -/ linarith
def qf (n : ℕ) (M : ℕ → ℕ → ℝ) (x : ℕ → ℝ) := ∑ i ∈ range n, ∑ j ∈ range n, x i*M i j*x j
def Psd (n M) := ∀ x, 0≤qf n M x
def fr (n : ℕ) (M N : ℕ → ℕ → ℝ) := ∑ i ∈ range n, ∑ j ∈ range n, M i j*N i j
lemma hfr {α : Type} [MeasureSpace α] {n N} (M) {w : α → ℝ} {f : ℕ → α → ℝ} (h : ∀ i<n, ∀ j<n, HI (fun x => w x*(f i x*f j x)) (N i j)) : HI (fun x => w x*qf n M (f · x)) (fr n M N) :=
  (HI.sum (range n) fun i k => HI.rs n (M i) (h i (mem_range.1 k))).c (fun x => by simp only [qf,mul_sum]; sr) rfl
lemma frp {n M N} (h : Psd n M) (s : ∀ i j, M i j=M j i) (k : Psd n N) (t : ∀ i j, N i j=N j i) : 0≤fr n M N := by
  have P {M} (h : Psd n M) (s : ∀ i j, M i j=M j i) : (Matrix.of fun i j : Fin n => M i j).PosSemidef := by
    refine Matrix.posSemidef_iff_dotProduct_mulVec.2 ⟨by ext i j; simp [s j],fun x => ?_⟩
    --> x : Fin n → ℝ  ⊢ 0 ≤ star x ⬝ᵥ (Matrix.of fun i j => M ↑i ↑j).mulVec x
    simpa [qf,sum_range,dotProduct,Matrix.mulVec,mul_sum,mul_assoc] using h fun i => if h : i<n then x ⟨i,h⟩ else 0
  simpa [fr,sum_range,dotProduct,Matrix.mulVec] using ((P h s).hadamard (P k t)).dotProduct_mulVec_nonneg 1
lemma ipll {α : Type} [MeasureSpace α] {n c} {f g : ℕ → α → ℝ} (h : ∀ i, L2 (f i)) (k : ∀ i, L2 (g i)) : ip (lc n c f) (lc n c g) = qf n (fun a b => ip (f a) (g b)) c := by
  rw [iplc (fun i _ => h i) (l2lc fun i _ => k i)]; simp only [iprc (fun i _ => k i) (h _),qf,mul_sum]; /-> ⊢ ∑ x ∈ range n, ∑ i ∈ range n, c x * (c i * ip (f x) (g i)) = ∑ x ∈ range n, ∑ x_1 ∈ range n, c x * ip (f x) (g x_1) * c x_1 -/ sr
lemma sc3 {ι : Type} (s : Finset ι) (n m) (f : ι → ℕ → ℕ → ℝ) : ∑ i ∈ s, ∑ a ∈ range n, ∑ b ∈ range m, f i a b = ∑ a ∈ range n, ∑ b ∈ range m, ∑ i ∈ s, f i a b := by
  rw [sum_comm]; /-> ⊢ ∑ y ∈ range n, ∑ x ∈ s, ∑ b ∈ range m, f x y b = ∑ a ∈ range n, ∑ b ∈ range m, ∑ i ∈ s, f i a b -/ exact rc fun _ _ => sum_comm
lemma frs {ι : Type} (s : Finset ι) (n M) (N : ι → ℕ → ℕ → ℝ) : fr n M (fun a b => ∑ i ∈ s, N i a b) = ∑ i ∈ s, fr n M (N i) := by
  simp only [fr,mul_sum]; /-> ⊢ ∑ x ∈ range n, ∑ x_1 ∈ range n, ∑ i ∈ s, M x x_1 * N i x x_1 = ∑ i ∈ s, ∑ i_1 ∈ range n, ∑ j ∈ range n, M i_1 j * N i i_1 j -/ exact (sc3 ..).symm
def S2 (f : Fin 14 → Fin 14 → ℝ) := ∑ i, ∑ j ∈ univ.erase i, f i j
lemma S2e (f) : S2 f = ∑ i, ∑ j, f i j-∑ i, f i i := by simp only [S2,sum_erase_eq_sub (mem_univ _),sum_sub_distrib]
lemma S2s (f) : S2 f = S2 fun i j => f j i := by rw [S2e,S2e,sum_comm]
lemma S2l {f g : Fin 14 → Fin 14 → ℝ} (h : ∀ i j, j≠i → f i j≤g i j) : S2 f≤S2 g := sum_le_sum fun i _ => sum_le_sum fun j k => h i j (ne_of_mem_erase k)
lemma S2c {f g : Fin 14 → Fin 14 → ℝ} (h : ∀ i j, j≠i → f i j=g i j) : S2 f=S2 g := sum_congr rfl fun i _ => sum_congr rfl fun j k => h i j (ne_of_mem_erase k)
section
variable (p : Cf → ℝ) (i j : Fin 14) (u v w z : Space → ℝ)
def av (x : Cf) := ip u fun y => p (update x i y)
def Eo (x : Cf) := u (x i)*av p i v x
def gi := ∫ x : Cf, rho (x i)*(av p i u x*av p i v x)
def gm := ∑ i, gi p i u v
def bv (x : Cf) := ∫ y, u y*∫ z, v z*p (u2 x i j y z)
def ti := ∫ x : Cf, rho (x i)*rho (x j)*(bv p i j u v x*bv p i j w z x)
def TT := S2 fun i j => ti p i j u v w z
def Es (x : Cf) := ∑ i, Eo p i u v x
lemma gms : gm p u v=gm p v u := by simp only [gm,gi,mul_comm]
lemma TTs : TT p u v w z=TT p w z u v := by simp only [TT,ti,mul_comm]
lemma Eou (x y) : Eo p i u v (update x i y)=u y*av p i v x := by simp [Eo,av]
variable {p i j u v w z} (h : Ts p)
include h
lemma lEo (i) (a : Ob u) (b : Ob v) : L2 (Eo p i u v) := by
  have cp := h.s.continuous
  --> cp : Continuous p
  have m : StronglyMeasurable (av p i v) := StronglyMeasurable.integral_prod_right (Continuous.stronglyMeasurable ((b.c.comp continuous_snd).mul (cp.comp (continuous_update i))))
  obtain ⟨C,hC⟩ := (cp.abs.div (g:=fun x : Cf => ∏ l, ga 1 0 (x l)) (by unfold ga; fun_prop) (fun x => by unfold ga; positivity)).bounded_above_of_compact_support (by rw [div_eq_mul_inv]; /-> ⊢ HasCompactSupport ((fun x => |p x|) * (fun x => ∏ l, ga 1 0 (x l))⁻¹) -/ exact h.c.abs.mul_right)
  --> C : ℝ;  hC : ∀ (x : Cf), ‖((fun x => |p x|) / fun x => ∏ l, ga 1 0 (x l)) x‖ ≤ C
  have B (x) : |p x| ≤ C*∏ l, ga 1 0 (x l) := (div_le_iff₀ (by unfold ga; positivity)).1 ((le_abs_self _).trans (hC x))
  let f (l) := if l=i then u else ga 1 0
  have o (l) : Ob (f l) := by dsimp only [f]; split_ifs; exact a; /-> h✝ : ¬l = i  ⊢ Ob (ga 1 0) -/ exact ⟨by unfold ga; fun_prop,l2ga one_pos 0⟩
  have L : L2 fun x : Cf => ∏ l, f l (x l) := l2i (continuous_finset_prod _ fun l _ => (o l).c.comp (continuous_apply l)).aestronglyMeasurable (by simpa only [prod_mul_distrib] using (HI.pi fun l => hip (o l).l (o l).l).i)
  refine L.of_le_mul (c:=C*ip |v| (ga 1 0)) ((a.c.comp (continuous_apply i)).aestronglyMeasurable.mul m.aestronglyMeasurable) (ae_of_all _ fun x => ?_)
  --> x : Cf  ⊢ ‖Eo p i u v x‖ ≤ C * ip |v| (ga 1 0) * ‖∏ l, f l (x l)‖
  let P := ∏ l ∈ univ.erase i, ga 1 0 (x l)
  have P0 : 0≤P := by simp only [P,ga]; /-> ⊢ 0 ≤ ∏ l ∈ univ.erase i, rexp (-1 * ‖x l - 0‖ ^ 2) -/ positivity
  have e : ∏ l, f l (x l)=u (x i)*P := by rw [← mul_prod_erase _ _ (mem_univ i)]; congr 1; simp [f]; /-> ⊢ ∏ x_1 ∈ univ.erase i, f x_1 (x x_1) = P -/ exact prod_congr rfl fun l k => by simp [f,ne_of_mem_erase k]
  have e2 (y) : ∏ l, ga 1 0 (update x i y l)=ga 1 0 y*P := by rw [← mul_prod_erase _ _ (mem_univ i)]; congr 1; simp; /-> ⊢ ∏ x_1 ∈ univ.erase i, ga 1 0 (update x i y x_1) = P -/ exact prod_congr rfl fun l k => by simp [ne_of_mem_erase k]
  have k := (hip b.l.abs (l2ga one_pos 0)).mul (C*P)
  --> k : HI (fun x => C * P * (|v| x * ga 1 0 x)) (C * P * ip |v| (ga 1 0))
  have : ‖av p i v x‖≤_ := norm_integral_le_of_norm_le k.i (ae_of_all _ fun y => by
    --> y : Space  ⊢ ‖v y * (fun y => p (update x i y)) y‖ ≤ C * P * (|v| y * ga 1 0 y)
    have := B (update x i y); rw [e2] at this; simp; /-> this : |p (update x i y)| ≤ C * (ga 1 0 y * P)  ⊢ |v y| * |p (update x i y)| ≤ C * P * (|v y| * ga 1 0 y) -/ linear_combination |v y| *this)
  --> this : ‖av p i v x‖ ≤ ∫ (x : Space), C * P * (|v| x * ga 1 0 x)
  rw [k.e] at this; rw [e,Eo,norm_mul,norm_mul,norm_of_nonneg P0]; /-> this : ‖av p i v x‖ ≤ C * P * ip |v| (ga 1 0)  ⊢ ‖u (x i)‖ * ‖av p i v x‖ ≤ C * ip |v| (ga 1 0) * (‖u (x i)‖ * P) -/ linear_combination ‖u (x i)‖*this
lemma hgi0 (i) (a : Ob u) (b : Ob v) : HI (fun x : Cf => rho (x i)*(av p i u x*av p i v x)) (ip p (Eo p i u v)) :=
  ((hip h.l (lEo h i a b)).m1 i).c (fun x => by simp only [Eou]; congr 1; rw [av,ip,← integral_mul_const]; congr 1; funext y; ring) rfl
lemma hgi (i) (a : Ob u) (b : Ob v) : HI (fun x : Cf => rho (x i)*(av p i u x*av p i v x)) (gi p i u v) := hi (hgi0 h i a b).i
lemma Ts.i2 (n : j≠i) (x) {f : Space × Space → ℝ} (c : Continuous f) : Integrable fun y : Space × Space => f y*p (u2 x i j y.1 y.2) := by
  have k : Continuous fun y : Space × Space => u2 x i j y.1 y.2 := by unfold u2; /-> ⊢ Continuous fun y => update (update x i y.1) j y.2 -/ fun_prop
  exact (c.mul (h.s.continuous.comp k)).integrable_of_hasCompactSupport (h.c.comp_isClosedEmbedding (Function.LeftInverse.isClosedEmbedding (f:=fun x : Cf => (x i,x j)) (fun y => by simp [u2i n,u2j]) (by fun_prop) k)).mul_left
lemma hbv (n : j≠i) (a : Ob u) (b : Ob v) (x) : HI (fun y : Space × Space => u y.1*v y.2*p (u2 x i j y.1 y.2)) (bv p i j u v x) := by
  have I := h.i2 n x (f:=fun y => u y.1*v y.2) (a.c.fst'.mul b.c.snd')
  --> I : Integrable (fun y => u y.1 * v y.2 * p (u2 x i j y.1 y.2)) volume
  exact ⟨I,(integral_prod _ I).trans (by simp only [bv,mul_assoc,integral_const_mul])⟩
lemma bvs (n : j≠i) (a : Ob u) (b : Ob v) (x) : bv p i j u v x=∫ z, v z*∫ y, u y*p (u2 x i j y z) := by
  have I := hbv h n a b x
  --> I : HI (fun y => u y.1 * v y.2 * p (u2 x i j y.1 y.2)) (bv p i j u v x)
  exact I.e.symm.trans ((integral_prod_symm _ I.i).trans (by simp only [← integral_const_mul,mul_assoc,mul_left_comm]))
section
variable (a : Ob u) (b : Ob v) (c : Ob w) (d : Ob z)
include a b c d
lemma Eii (i) : ip (Eo p i u v) (Eo p i w z)=ip u w*gi p i v z :=
  ((hip (lEo h i a b) (lEo h i c d)).m1 i).eq ((hgi h i b d).mul _) fun x => by
    --> ⊢ rho (x i) * ∫ (y : Space), Eo p i u v (update x i y) * Eo p i w z (update x i y) = ip u w * (rho (x i) * (av p i v x * av p i z x))
    simp only [Eou]; simp only [mul_mul_mul_comm (u _),integral_mul_const,ip]; /-> ⊢ rho (x i) * ((∫ (a : Space), u a * w a) * (av p i v x * av p i z x)) = (∫ (x : Space), u x * w x) * … -/ ring
lemma Eij0 (n : j≠i) : HI (fun x : Cf => rho (x i)*rho (x j)*(bv p i j v w x*bv p i j u z x)) (ip (Eo p i u v) (Eo p j w z)) :=
  ((hip (lEo h i a b) (lEo h j c d)).m2 n).c (fun x => by
    --> ⊢ rho (x i) * rho (x j) * (bv p i j v w x * bv p i j u z x) = rho (x i) * rho (x j) * ∫ (y : Space) (z_1 : Space), Eo p i u v (u2 x i j y z_1) * Eo p j w z (u2 x i j y z_1)
    congr 1; rw [bvs h n b c,bv,← integral_const_mul]; congr 1; funext y; rw [← integral_mul_const]; congr 1; funext t
    --> y t : Space
    --> ⊢ (w t * ∫ (y : Space), v y * p (u2 x i j y t)) * (u y * ∫ (z_1 : Space), z z_1 * p (u2 x i j y z_1)) = Eo p i u v (u2 x i j y t) * Eo p j w z (u2 x i j y t)
    simp only [Eo,av,ip,u2i n,u2j,u2a n,u2b]; ring) rfl
lemma Eij (n : j≠i) : ip (Eo p i u v) (Eo p j w z)=ti p i j v w u z := (Eij0 h a b c d n).e.symm
lemma hti (n : j≠i) : HI (fun x : Cf => rho (x i)*rho (x j)*(bv p i j u v x*bv p i j w z x)) (ti p i j u v w z) := hi (Eij0 h c a b d n).i
lemma Esw (n : j≠i) : ip (Eo p i u v) (sw i j (Eo p i w z))=ti p i j v w z u :=
  ((hip (lEo h i a b) (lsw (lEo h i c d) i j)).m2 n).eq (hti h b c d a n) fun x => by
    --> ⊢ rho (x i) * rho (x j) * ∫ (y : Space) (z_1 : Space), Eo p i u v (u2 x i j y z_1) * sw i j (Eo p i w z) (u2 x i j y z_1) = rho (x i) * rho (x j) * (bv p i j v w x * bv p i j z u x)
    congr 1; rw [bvs h n b c,bvs h n d a,← integral_const_mul]; congr 1; funext y; rw [← integral_mul_const]; congr 1; funext t
    --> y t : Space
    --> ⊢ Eo p i u v (u2 x i j y t) * sw i j (Eo p i w z) (u2 x i j y t) = (w t * ∫ (y : Space), v y * p (u2 x i j y t)) * (u y * ∫ (y_1 : Space), z y_1 * p (u2 x i j y_1 y))
    simp only [sw,u2s n]; simp only [Eo,av,ip,u2i n,u2a n]; /-> ⊢ (u y * ∫ (x_1 : Space), v x_1 * p (u2 x i j x_1 t)) * (w t * ∫ (x_1 : Space), z x_1 * p (u2 x i j x_1 y)) = (w t * ∫ (x_1 : Space), v x_1 * p (u2 x i j x_1 t)) * (u y * ∫ (x_1 : Space), z x_1 * p (u2 x i j x_1 y)) -/ ring
lemma TTw : TT p u v w z=TT p v u z w := by
  rw [TTs p v,TT,S2s]; /-> ⊢ (S2 fun i j => ti p j i u v w z) = TT p z w v u -/ exact S2c fun i j n => by rw [← Eij h c a b d n.symm,ipc,Eij h b d c a n]
lemma hEE : HI (fun x => Es p u v x*Es p w z x) (ip u w*gm p v z+TT p v w u z) := by
  refine (HI.sum univ fun i _ => HI.sum univ fun j _ => hip (lEo h i a b) (lEo h j c d)).c (fun x => sum_mul_sum ..) ?_
  --> ⊢ ip u w * gm p v z + TT p v w u z = ∑ i, ∑ i_1, ip (Eo p i u v) (Eo p i_1 w z)
  rw [TT,← S2c fun i j n => Eij h a b c d n,S2e,gm,mul_sum]; simp only [Eii h a b c d]; /-> ⊢ ∑ i, ip u w * gi p i v z + (∑ i, ∑ j, ip (Eo p i u v) (Eo p j w z) - ∑ x, ip u w * gi p x v z) = ∑ i, ∑ j, ip (Eo p i u v) (Eo p j w z) -/ ring
end
lemma hpE (a : Ob u) (b : Ob v) : HI (fun x => p x*Es p u v x) (gm p u v) :=
  (HI.sum univ fun i _ => hip h.l (lEo h i a b)).c (fun x => mul_sum ..) (sum_congr rfl fun i _ => (hgi0 h i a b).e)
lemma G3 (pa : Pauli 7 p) (n) {P R : ℕ → Space → ℝ} (a : ∀ k, Ob (P k)) (b : ∀ k, Ob (R k)) :
    Psd n fun k l => 3/2*(ip (P k) (P l)*gm p (R k) (R l))-TT p (R k) (P l) (R l) (P k)-1/2*TT p (R k) (P l) (P k) (R l) := by
  intro c
  --> c : ℕ → ℝ  ⊢ 0 ≤ qf n (fun k l => …) c
  let f (i) := lc n c fun k => Eo p i (P k) (R k)
  have l (i k) := lEo h i (a k) (b k)
  --> l : ∀ (i : Fin 14) (k : ℕ), L2 (Eo p i (P k) (R k))
  have L (i) : L2 (f i) := l2lc fun k _ => l i k
  have up (x : Cf) (j k i y) : update (x ∘ Equiv.swap j k) i y=update x (Equiv.swap j k i) y ∘ Equiv.swap j k := by rw [update_comp_equiv]; /-> ⊢ update (x ∘ ⇑(Equiv.swap j k)) i y = update (x ∘ ⇑(Equiv.swap j k)) ((Equiv.symm (Equiv.swap j k)) ((Equiv.swap j k) i)) y -/ simp
  have A (i j k : Fin 14) (n : j≠k) (s : j.val<7 ↔ k.val<7) (x) : sw j k (f i) x = -f (Equiv.swap j k i) x := by
    simp only [sw,f,lc,Eo,av,ip,up,pa j k n s,mul_neg,integral_neg,sum_neg_distrib,comp_apply]
  have F := sum_le_sum (s:=univ) fun i _ => flipI (L i) i fun j k n u v s x => by rw [A i j k n s,Equiv.swap_apply_of_ne_of_ne u.symm v.symm]
  --> F : ∑ i, ∑ j ∈ opp i, ip (f i) (sw i j (f i)) ≤ ∑ i, ip (f i) (f i)
  let s (i : Fin 14) : ℝ := if i.val<7 then 1 else -1
  have Z := (HI.sum univ fun i _ => HI.sum univ fun j _ => (hip (L i) (L j)).mul (s i*s j)).nn fun x => (mul_self_nonneg (∑ i, s i*f i x)).trans_eq (by rw [sum_mul_sum]; /-> x : Cf  ⊢ ∑ i, ∑ j, s i * f i x * (s j * f j x) = ∑ i, ∑ i_1, s i * s i_1 * (f i x * f i_1 x) -/ sr)
  --> Z : 0 ≤ ∑ i, ∑ i_1, s i * s i_1 * ip (f i) (f i_1)
  have E : S2 (fun i j => ip (f i) (sw i j (f i))+1/2*ip (f i) (f j)+1/2*(s i*s j*ip (f i) (f j))) = S2 fun i j => if ¬(i.val<7 ↔ j.val<7) then ip (f i) (sw i j (f i)) else 0 := S2c fun i j n => by
    --> i j : Fin 14;  n : j ≠ i
    --> ⊢ ip (f i) (sw i j (f i)) + 1 / 2 * ip (f i) (f j) + 1 / 2 * (s i * s j * ip (f i) (f j)) = if ¬(↑i < 7 ↔ ↑j < 7) then ip (f i) (sw i j (f i)) else 0
    by_cases e : (i.val<7 ↔ j.val<7)
    --> e : ↑i < 7 ↔ ↑j < 7
    · have : ip (f i) (sw i j (f i)) = -ip (f i) (f j) := by simp [ip,A i i j n.symm e,integral_neg]
      rw [this]; simp only [s,e,iff_self,not_true,if_false]; /-> ⊢ -ip (f i) (f j) + 1 / 2 * ip (f i) (f j) + 1 / 2 * (((if ↑j < 7 then 1 else -1) * if ↑j < 7 then 1 else -1) * ip (f i) (f j)) = 0 -/ split_ifs <;> ring
    --> e : ¬(↑i < 7 ↔ ↑j < 7)
    · rw [if_pos e]; simp only [s]; /-> ⊢ … + 1 / 2 * (((if ↑i < 7 then 1 else -1) * if ↑j < 7 then 1 else -1) * ip (f i) (f j)) = ip (f i) (sw i j (f i)) -/ split_ifs <;> first | ring1 | tauto
  have ss (i) : s i*s i=1 := by simp only [s]; /-> ⊢ ((if ↑i < 7 then 1 else -1) * if ↑i < 7 then 1 else -1) = 1 -/ split_ifs <;> norm_num
  have e1 := S2e fun i j => s i*s j*ip (f i) (f j)
  --> e1 : (S2 fun i j => s i * s j * ip (f i) (f j)) = ∑ i, ∑ j, s i * s j * ip (f i) (f j) - ∑ i, s i * s i * ip (f i) (f i)
  simp only [ss,one_mul] at e1
  --> e1 : (S2 fun i j => s i * s j * ip (f i) (f j)) = ∑ i, ∑ j, s i * s j * ip (f i) (f j) - ∑ x, ip (f x) (f x)
  conv_rhs at E => rw [S2e]
  --> E : … = (∑ i, ∑ j, …) - ∑ i, if ¬(↑i < 7 ↔ ↑i < 7) then ip (f i) (sw i i (f i)) else 0
  simp only [iff_self,not_true,if_false,sum_const_zero,sub_zero,opp,sum_filter] at E F
  --> E : (S2 fun i j => ip (f i) (sw i j (f i)) + 1 / 2 * ip (f i) (f j) + 1 / 2 * (s i * s j * ip (f i) (f j))) = ∑ i, ∑ j, if ¬(↑i < 7 ↔ ↑j < 7) then ip (f i) (sw i j (f i)) else 0
  --> F : (∑ i, ∑ a, if ¬(↑i < 7 ↔ ↑a < 7) then ip (f i) (sw i a (f i)) else 0) ≤ ∑ i, ip (f i) (f i)
  have K : 0≤3/2*∑ i, ip (f i) (f i)-S2 (fun i j => ip (f i) (sw i j (f i)))-1/2*S2 fun i j => ip (f i) (f j) := by
    simp only [S2,sum_add_distrib,← mul_sum] at E e1 ⊢; /-> E : ∑ x, ∑ x_1 ∈ univ.erase x, ip (f x) (sw x x_1 (f x)) + 1 / 2 * ∑ i, ∑ i_1 ∈ univ.erase i, ip (f i) (f i_1) + 1 / 2 * ∑ i, ∑ i_1 ∈ univ.erase i, s i * s i_1 * ip (f i) (f i_1) = …;  e1 : ∑ x, ∑ x_1 ∈ univ.erase x, s x * s x_1 * ip (f x) (f x_1) = …  ⊢ 0 ≤ 3 / 2 * ∑ i, ip (f i) (f i) - ∑ x, ∑ x_1 ∈ univ.erase x, ip (f x) (sw x x_1 (f x)) - 1 / 2 * ∑ x, ∑ x_1 ∈ univ.erase x, ip (f x) (f x_1) -/ linarith
  have qs {ι : Type} (s : Finset ι) (N : ι → ℕ → ℕ → ℝ) : ∑ i ∈ s, qf n (N i) c = qf n (fun a b => ∑ i ∈ s, N i a b) c := by simp only [qf,mul_sum,sum_mul]; /-> ⊢ ∑ i ∈ s, ∑ i_1 ∈ range n, ∑ j ∈ range n, c i_1 * N i i_1 j * c j = ∑ x ∈ range n, ∑ x_1 ∈ range n, ∑ i ∈ s, c x * N i x x_1 * c x_1 -/ exact sc3 ..
  have e2 (i j) (m : j≠i) : ip (f i) (sw i j (f i)) = qf n (fun k l => ti p i j (R k) (P l) (R l) (P k)) c := (ipll (l i) fun k => lsw (l i k) i j).trans (by simp only [Esw h (a _) (b _) (a _) (b _) m])
  have e3 (i j) (m : j≠i) : ip (f i) (f j) = qf n (fun k l => ti p i j (R k) (P l) (P k) (R l)) c := (ipll (l i) (l j)).trans (by simp only [Eij h (a _) (b _) (a _) (b _) m])
  rw [S2c e2,S2c e3] at K; simp only [f,ipll (l _) (l _),Eii h (a _) (b _) (a _) (b _),S2,qs,← mul_sum] at K
  --> K : 0 ≤ 3 / 2 * qf n (fun a b => ip (P a) (P b) * ∑ i, gi p i (R a) (R b)) c - qf n (fun a b => ∑ i, ∑ i_1 ∈ univ.erase i, ti p i i_1 (R a) (P b) (R b) (P a)) c - 1 / 2 * qf n (fun a b => ∑ i, ∑ i_1 ∈ univ.erase i, ti p i i_1 (R a) (P b) (P a) (R b)) c
  refine K.trans_eq ?_
  --> ⊢ 3 / 2 * qf n (fun a b => ip (P a) (P b) * ∑ i, gi p i (R a) (R b)) c - qf n (fun a b => ∑ i, ∑ i_1 ∈ univ.erase i, ti p i i_1 (R a) (P b) (R b) (P a)) c - 1 / 2 * qf n (fun a b => ∑ i, ∑ i_1 ∈ univ.erase i, ti p i i_1 (R a) (P b) (P a) (R b)) c = …
  simp only [qf,mul_sum (range n),← sum_sub_distrib (s:=range n),TT,S2,gm]; sr
lemma pauli (pa : Pauli 7 p) (o : ip p p=1) (a : Ob u) : gm p u u≤2*ip u u := by
  have A := G3 h pa 1 (fun _ => a) (fun _ => a) 1
  --> A : 0 ≤ qf 1 (fun k l => 3 / 2 * (ip u u * gm p u u) - TT p u u u u - 1 / 2 * TT p u u u u) 1
  have B := ((((hEE h a a a a).sub ((hpE h a a).mul (2*gm p u u))).add ((hip h.l h.l).mul (gm p u u^2)))).nn fun x => by nlinarith [sq_nonneg (Es p u u x-gm p u u*p x)]
  --> B : 0 ≤ ip u u * gm p u u + TT p u u u u - 2 * gm p u u * gm p u u + gm p u u ^ 2 * ip p p
  have C := (hip a.l a.l).nn fun _ => mul_self_nonneg _
  --> C : 0 ≤ ip u u
  simp [qf] at A; rw [o] at B
  --> B : 0 ≤ ip u u * gm p u u + TT p u u u u - 2 * gm p u u * gm p u u + gm p u u ^ 2 * 1
  --> A : 2⁻¹ * TT p u u u u ≤ 3 / 2 * (ip u u * gm p u u) - TT p u u u u
  by_contra! k; /-> k : 2 * ip u u < gm p u u  ⊢ False -/ nlinarith
lemma Dc {n M} {P R : ℕ → Space → ℝ} (a : ∀ k, Ob (P k)) (b : ∀ k, Ob (R k)) (m : Psd n M) : 0≤fr n M fun k l => TT p (P k) (R k) (P l) (R l) := by
  simp only [TT,S2,frs]
  --> ⊢ 0 ≤ ∑ x, ∑ i ∈ univ.erase x, fr n M fun a b => ti p x i (P a) (R a) (P b) (R b)
  exact sum_nonneg fun i _ => sum_nonneg fun j e => (hfr M fun k _ l _ => hti h (a k) (b k) (a l) (b l) (ne_of_mem_erase e)).nn fun x => mul_nonneg (mul_nonneg (rho0 _) (rho0 _)) (m _)
lemma baz {n} {N : ℕ → ℕ → ℝ} (M : ℕ → ℕ → ℝ) {P R : ℕ → Space → ℝ} (a : ∀ k, Ob (P k)) (b : ∀ k, Ob (R k)) {W : Space × Space → ℝ} (c : Continuous W) (w0 : ∀ y, 0<W y)
    (H : ∀ k<n, ∀ l<n, HI (fun y => W y*(P k y.1*R k y.2*(P l y.1*R l y.2))) (N k l)) :
    fr n (fun k l => 2*M k l-∑ s ∈ range n, M k s*∑ t ∈ range n, M l t*N s t) (fun k l => TT p (P k) (R k) (P l) (R l)) ≤ S2 fun i j => ex p fun x => (W (x i,x j))⁻¹ := by
  simp only [TT,S2,frs]
  --> ⊢ (∑ x, ∑ i ∈ univ.erase x, fr n … fun a b => ti p x i (P a) (R a) (P b) (R b)) ≤ ∑ x, ∑ x_1 ∈ univ.erase x, ex p fun x_2 => (W (x_2 x, x_2 x_1))⁻¹
  refine S2l fun i j e => ?_
  --> i j : Fin 14;  e : j ≠ i
  --> ⊢ (fr n … fun a b => ti p i j (P a) (R a) (P b) (R b)) ≤ ex p fun x => (W (x i, x j))⁻¹
  have ci : Continuous fun y => (W y)⁻¹ := c.inv₀ fun y => (w0 y).ne'
  refine (hfr _ fun k _ l _ => hti h (a k) (b k) (a l) (b l) e).le ((h.x (V:=fun x => (W (x i,x j))⁻¹) (ci.comp (by fun_prop))).m2 e) fun x => mul_le_mul_of_nonneg_left ?_ (mul_nonneg (rho0 _) (rho0 _))
  --> x : Cf
  --> ⊢ (qf n … fun x_1 => bv p i j (P x_1) (R x_1) x) ≤ ∫ (y : Space) (z : Space), (W (u2 x i j y z i, u2 x i j y z j))⁻¹ * p (u2 x i j y z) ^ 2
  have I := h.i2 e x (f:=fun y => (W y)⁻¹*p (u2 x i j y.1 y.2)) (ci.mul (h.s.continuous.comp (by unfold u2; fun_prop)))
  --> I : Integrable (fun y => (W y)⁻¹ * p (u2 x i j y.1 y.2) * p (u2 x i j y.1 y.2)) volume
  let B (k) := bv p i j (P k) (R k) x
  let Φ (k) := lc n (M k) fun l (y : Space × Space) => P l y.1*R l y.2
  have A1 := HI.rs n B fun k _ => HI.rs n (M k) fun l _ => hbv h e (a l) (b l) x
  --> A1 : HI (fun x_1 => ∑ i_1 ∈ range n, B i_1 * ∑ i_2 ∈ range n, M i_1 i_2 * (P i_2 x_1.1 * R i_2 x_1.2 * p (u2 x i j x_1.1 x_1.2))) (∑ i_1 ∈ range n, B i_1 * ∑ i_2 ∈ range n, M i_1 i_2 * bv p i j (P i_2) (R i_2) x)
  have A2 (k l) := (HI.rs n (M k) fun s u => HI.rs n (M l) (H s u)).c (g:=fun y => W y*(Φ k y*Φ l y)) (fun y => by simp only [Φ,lc]; rw [sum_mul_sum]; simp only [mul_sum]; sr) rfl
  --> A2 : ∀ (k l : ℕ), HI (fun y => W y * (Φ k y * Φ l y)) (∑ i ∈ range n, M k i * ∑ i_1 ∈ range n, M l i_1 * N i i_1)
  have A3 := (HI.rs n B fun k _ => HI.rs n B fun l _ => A2 k l).c (g:=fun y => W y*(lc n B Φ y*lc n B Φ y)) (fun y => by simp only [lc]; rw [sum_mul_sum]; simp only [mul_sum]; sr) rfl
  --> A3 : HI (fun y => W y * (lc n B Φ y * lc n B Φ y)) (∑ i ∈ range n, B i * ∑ i_1 ∈ range n, B i_1 * ∑ i_2 ∈ range n, M i i_2 * ∑ i ∈ range n, M i_1 i * N i_2 i)
  have A4 := A1.c (g:=fun y => lc n B Φ y*p (u2 x i j y.1 y.2)) (fun y => by simp only [Φ,lc,sum_mul,mul_sum]; sr) rfl
  --> A4 : HI (fun y => lc n B Φ y * p (u2 x i j y.1 y.2)) (∑ i_1 ∈ range n, B i_1 * ∑ i_2 ∈ range n, M i_1 i_2 * bv p i j (P i_2) (R i_2) x)
  have := ((A4.mul 2).sub A3).le ⟨I,integral_prod _ I⟩ fun y => by
    --> y : Space × Space
    --> ⊢ 2 * (lc n B Φ y * p (u2 x i j y.1 y.2)) - W y * (lc n B Φ y * lc n B Φ y) ≤ (W y)⁻¹ * p (u2 x i j y.1 y.2) * p (u2 x i j y.1 y.2)
    have := w0 y; field_simp; /-> this : 0 < W y  ⊢ lc n B Φ y * W y * (2 * p (u2 x i j y.1 y.2) - lc n B Φ y * W y) ≤ p (u2 x i j y.1 y.2) ^ 2 -/ nlinarith [sq_nonneg (W y*lc n B Φ y-p (u2 x i j y.1 y.2))]
  --> this : 2 * ∑ i_1 ∈ range n, B i_1 * ∑ i_2 ∈ range n, M i_1 i_2 * bv p i j (P i_2) (R i_2) x - ∑ i ∈ range n, B i * ∑ i_1 ∈ range n, B i_1 * ∑ i_2 ∈ range n, M i i_2 * ∑ i ∈ range n, M i_1 i * N i_2 i ≤ ∫ (x_1 : Space) (y : Space), (W (x_1, y))⁻¹ * p (u2 x i j (x_1, y).1 (x_1, y).2) * p (u2 x i j (x_1, y).1 (x_1, y).2)
  simp only [u2i e,u2j,sq,← mul_assoc (W _)⁻¹]
  --> ⊢ … ≤ ∫ (y : Space) (z : Space), (W (y, z))⁻¹ * p (u2 x i j y z) * p (u2 x i j y z)
  refine le_trans (le_of_eq ?_) this
  --> ⊢ … = 2 * ∑ i_1 ∈ range n, B i_1 * ∑ i_2 ∈ range n, M i_1 i_2 * bv p i j (P i_2) (R i_2) x - ∑ i ∈ range n, B i * ∑ i_1 ∈ range n, B i_1 * ∑ i_2 ∈ range n, M i i_2 * ∑ i ∈ range n, M i_1 i * N i_2 i
  rw [qf,mul_sum,← sum_sub_distrib]; refine rc fun k _ => ?_
  --> k : ℕ;  x✝ : k < n
  --> ⊢ ∑ j_1 ∈ range n, bv p i j (P k) (R k) x * (2 * M k j_1 - ∑ s ∈ range n, M k s * ∑ t ∈ range n, M j_1 t * N s t) * bv p i j (P j_1) (R j_1) x = 2 * (B k * ∑ i_1 ∈ range n, M k i_1 * bv p i j (P i_1) (R i_1) x) - B k * ∑ i ∈ range n, B i * ∑ i_1 ∈ range n, M k i_1 * ∑ i_2 ∈ range n, M i i_2 * N i_1 i_2
  rw [mul_sum,mul_sum,mul_sum,← sum_sub_distrib]; /-> ⊢ … = ∑ x_1 ∈ range n, (2 * (B k * (M k x_1 * bv p i j (P x_1) (R x_1) x)) - B k * (B x_1 * ∑ i ∈ range n, M k i * ∑ i_1 ∈ range n, M x_1 i_1 * N i i_1)) -/ sr
lemma oneb {n A V} {τ : ℝ} {F : ℕ → Space → ℝ} (a : ∀ k<n, Ob (F k)) (c : Continuous V) (H : ∀ f, H1 f → 0≤τ*Ki f f+ip (fun x => V x*f x) f+qf n A fun k => ip (F k) f) :
    0≤τ*(∑ i, ∫ x, kn i p x)+∑ i, ex p (fun x => V (x i))+fr n A fun k l => gm p (F k) (F l) := by
  simp only [gm,frs,mul_sum,← sum_add_distrib]
  --> ⊢ 0 ≤ ∑ x, (((τ * ∫ (x_1 : Cf), kn x p x_1) + ex p fun x_1 => V (x_1 x)) + fr n A fun a b => gi p x (F a) (F b))
  refine sum_nonneg fun i _ => ((((h.k i).m1 i).mul τ |>.add ((h.x (by fun_prop)).m1 i)).add (hfr A fun k u l v => hgi h i (a k u) (a l v))).nn fun x => ?_
  --> i : Fin 14;  x✝ : i ∈ univ;  x : Cf
  --> ⊢ 0 ≤ (τ * (rho (x i) * ∫ (y : Space), kn i p (update x i y)) + rho (x i) * ∫ (y : Space), V (update x i y i) * p (update x i y) ^ 2) + rho (x i) * qf n A fun x_1 => av p i (F x_1) x
  have t := h.h1 x i
  --> t : H1 fun y => p (update x i y)
  have := H _ t
  --> this : 0 ≤ ((τ * Ki (fun y => p (update x i y)) fun y => p (update x i y)) + ip (fun x_1 => V x_1 * p (update x i x_1)) fun y => p (update x i y)) + qf n A fun k => ip (F k) fun y => p (update x i y)
  rw [← (hKi t t).e,ip] at this
  --> this : 0 ≤ ((τ * ∫ (x_1 : Space), gr (fun y => p (update x i y)) (fun y => p (update x i y)) x_1) + ∫ (x_1 : Space), V x_1 * p (update x i x_1) * p (update x i x_1)) + …
  simp only [kn,Dn_eq (h.s.differentiable (by simp)),update_self,av,gr,sq,mul_assoc] at this ⊢
  --> this : 0 ≤ ((τ * ∫ (x_1 : Space), 1 / 2 * ∑ k, pd k (fun y => p (update x i y)) x_1 * pd k (fun y => p (update x i y)) x_1) + ∫ (x_1 : Space), V x_1 * (p (update x i x_1) * p (update x i x_1))) + …
  --> ⊢ 0 ≤ (τ * (rho (x i) * ∫ (y : Space), 1 / 2 * ∑ x_1, pd x_1 (fun y => p (update x i y)) y * pd x_1 (fun y => p (update x i y)) y) + rho (x i) * ∫ (y : Space), V y * (p (update x i y) * p (update x i y))) + rho (x i) * qf n A fun x_1 => ip (F x_1) fun y => p (update x i y)
  linarith [mul_nonneg (rho0 (x i)) this]
lemma commK {n} {K : ℕ → ℕ → ℝ} {U : ℕ → Space → ℝ} (a : ∀ k, Ob (U k)) (s : ∀ k l, K k l = -K l k) {f : Space → ℝ} (c : Continuous f) (b : ∀ k, Ob fun y => f y*U k y) (e : ℝ) :
    HI (fun x => (∑ j, f (x j)-e)*p x*fr n K fun k l => Es p (U k) (U l) x) (fr n K fun k l => gm p (fun y => f y*U k y) (U l)) := by
  have Z (t : ℕ → ℕ → ℝ) (u : ∀ k l, t k l=t l k) : fr n K t=0 := by
    have : fr n K t = -fr n K t := by
      conv_lhs => rw [fr,sum_comm]
      --> ⊢ ∑ y ∈ range n, ∑ x ∈ range n, K x y * t x y = -fr n K t
      simp only [fr,← sum_neg_distrib]; /-> ⊢ ∑ y ∈ range n, ∑ x ∈ range n, K x y * t x y = ∑ x ∈ range n, ∑ x_1 ∈ range n, -(K x x_1 * t x x_1) -/ exact rc fun k _ => rc fun l _ => by rw [s,u]; /-> k : ℕ;  x✝¹ : k < n;  l : ℕ;  x✝ : l < n  ⊢ -K k l * t k l = -(K k l * t k l) -/ ring
    linarith
  let g (i) (x : Cf) := ∑ j ∈ univ.erase i, f (x j)-e
  have gu (i x y) : g i (update x i y)=g i x := by simp only [g]; congr 1; /-> ⊢ ∑ j ∈ univ.erase i, f (update x i y j) = ∑ j ∈ univ.erase i, f (x j) -/ exact sum_congr rfl fun j k => by simp [ne_of_mem_erase k]
  have L (i) : L2 fun x => g i x*p x := (Continuous.mul (by fun_prop) h.s.continuous).memLp_of_hasCompactSupport h.c.mul_left
  have I (i k l) := hip (L i) (lEo h i (a k) (a l))
  --> I : ∀ (i : Fin 14) (k l : ℕ), HI (fun x => g i x * p x * Eo p i (U k) (U l) x) (ip (fun x => g i x * p x) (Eo p i (U k) (U l)))
  have E (i k l) : ∫ x : Cf, rho (x i)*(g i x*(av p i (U k) x*av p i (U l) x)) = _ := (((I i k l).m1 i).c (fun x => by
    --> i : Fin 14;  k l : ℕ;  x : Cf
    --> ⊢ rho (x i) * (g i x * (av p i (U k) x * av p i (U l) x)) = rho (x i) * ∫ (y : Space), g i (update x i y) * p (update x i y) * Eo p i (U k) (U l) (update x i y)
    simp only [Eou,gu]; congr 1; rw [av,ip,← integral_mul_const,← integral_const_mul]; congr 1; funext y; ring) rfl).e
  --> E : ∀ (i : Fin 14) (k l : ℕ), ∫ (x : Cf), rho (x i) * (g i x * (av p i (U k) x * av p i (U l) x)) = ip (fun x => g i x * p x) (Eo p i (U k) (U l))
  refine (HI.sum (range n) fun k _ => HI.rs n (K k) fun l _ => (hpE h (b k) (a l)).add (HI.sum univ fun i _ => I i k l)).c (fun x => ?_) ?_
  --> x : Cf
  --> ⊢ ((∑ j, f (x j) - e) * p x * …) = ∑ i ∈ range n, ∑ i_1 ∈ range n, K i i_1 * (p x * Es p (fun y => f y * U i y) (U i_1) x + ∑ i_2, g i_2 x * p x * Eo p i_2 (U i) (U i_1) x)
  · simp only [fr,Es,mul_sum,← sum_add_distrib,g,sum_erase_eq_sub (mem_univ _),Eo]; /-> ⊢ ∑ x_1 ∈ range n, ∑ x_2 ∈ range n, ∑ i, (∑ j, f (x j) - e) * p x * (K x_1 x_2 * (U x_1 (x i) * av p i (U x_2) x)) = ∑ x_1 ∈ range n, ∑ x_2 ∈ range n, ∑ i, K x_1 x_2 * (p x * (f (x i) * U x_1 (x i) * av p i (U x_2) x) + (∑ j, f (x j) - f (x i) - e) * p x * (U x_1 (x i) * av p i (U x_2) x)) -/ sr
  --> ⊢ … = ∑ i ∈ range n, ∑ i_1 ∈ range n, K i i_1 * (gm p (fun y => f y * U i y) (U i_1) + ∑ i_2, ip (fun x => g i_2 x * p x) (Eo p i_2 (U i) (U i_1)))
  · simp only [mul_add,sum_add_distrib,fr,left_eq_add,← E]; /-> ⊢ ∑ x ∈ range n, ∑ x_1 ∈ range n, K x x_1 * ∑ x_2, ∫ (x_3 : Cf), rho (x_3 x_2) * (g x_2 x_3 * (av p x_2 (U x) x_3 * av p x_2 (U x_1) x_3)) = 0 -/ exact Z _ fun k l => by simp only [mul_comm]
lemma gml {n c} {F : ℕ → Space → ℝ} (a : ∀ k<n, Ob (F k)) (b : Ob v) : gm p (lc n c F) v=∑ k ∈ range n, c k*gm p (F k) v := by
  simp only [gm,mul_sum]; rw [sum_comm]
  --> ⊢ ∑ i, gi p i (lc n c F) v = ∑ y, ∑ x ∈ range n, c x * gi p y (F x) v
  exact sum_congr rfl fun i _ => ((HI.rs n c fun k u => hgi h i (a k u) b).c (fun x => by simp only [av,iplc (fun k u => (a k u).l) (h.h1 x i).l,sum_mul,mul_sum]; sr) rfl).e
end
end
section

def gg (s : Fin 14) : Fin 7 := ⟨s%7,by omega⟩
abbrev ss (s t : Fin 14) := (s.val<7 ↔ t.val<7)
abbrev Pm := Equiv.Perm (Fin 14)
irreducible_def GG : Finset Pm := open Classical in (Set.toFinite {σ : Pm | ∀ l, ss (σ l) l}).toFinset
lemma mG {σ} : σ ∈ GG ↔ ∀ l, ss (σ l) l := by simp only [GG_def,Set.Finite.mem_toFinset,Set.mem_setOf_eq]
def sg (σ : Pm) : ℝ := (Equiv.Perm.sign σ : ℤ)
lemma sg2 (σ) : sg σ*sg σ=1 := by unfold sg; rcases Int.units_eq_one_or (Equiv.Perm.sign σ) with h|h <;> simp [h]
lemma sgs (σ) {i j} (h : i≠j) : sg (σ*Equiv.swap i j) = -sg σ := by simp [sg,h]
lemma Gs {σ} (h : σ ∈ GG) (i j) : σ*Equiv.swap i j ∈ GG ↔ ss i j := by
  simp only [mG,ss,Equiv.Perm.mul_apply] at h ⊢; simp only [h]
  --> h : ∀ (l : Fin 14), ↑(σ l) < 7 ↔ ↑l < 7
  --> ⊢ (∀ (l : Fin 14), ↑((Equiv.swap i j) l) < 7 ↔ ↑l < 7) ↔ (↑i < 7 ↔ ↑j < 7)
  exact ⟨fun k => by simpa using k j,fun k l => by grind⟩
lemma pr2 {ι : Type} [Fintype ι] [DecidableEq ι] {i j : ι} (n : j≠i) (f : ι → ℝ) : ∏ l, f l=f i*f j*∏ l, if l=i ∨ l=j then 1 else f l := by
  rw [prod_ite,prod_const_one,one_mul,← prod_filter_mul_prod_filter_not univ (fun l => l=i ∨ l=j),← prod_pair n.symm]; congr 2; ext; /-> ⊢ a✝ ∈ {x | x = i ∨ x = j} ↔ a✝ ∈ {i, j} -/ simp
lemma marg {β : Type} [Fintype β] [DecidableEq β] {g h : Fin 7} (n : h≠g) (w : Fin 7 → β → ℝ) (o : ∀ l, l≠g → ∑ k, w l k=1) (F : β → β → ℝ) :
    ∑ a : Fin 7 → β, (∏ l, w l (a l))*F (a g) (a h) = ∑ k, ∑ k', w g k*w h k'*F k k' := by
  have e (k k') : w g k*w h k' = ∑ a : Fin 7 → β, if a g=k then if a h=k' then ∏ l, w l (a l) else 0 else 0 := by
    have := Fintype.prod_sum fun l t => if (l=g → t=k) ∧ (l=h → t=k') then w l t else 0
    --> this : (∏ i, ∑ j, if (i = g → j = k) ∧ (i = h → j = k') then w i j else 0) = ∑ x, ∏ i, if (i = g → x i = k) ∧ (i = h → x i = k') then w i (x i) else 0
    simp only [Fintype.prod_ite_zero] at this
    --> this : … = ∑ x, if ∀ (i : Fin 7), … then ∏ i, w i (x i) else 0
    rw [pr2 n,prod_eq_one fun l _ => by by_cases u : l=g <;> by_cases v : l=h <;> simp [u,v,o l]] at this
    --> this : ((∑ j, if (g = g → j = k) ∧ (g = h → j = k') then w g j else 0) * ∑ j, if (h = g → j = k) ∧ (h = h → j = k') then w h j else 0) * 1 = …
    simpa [n,n.symm,forall_and,ite_and] using this
  simp only [e,sum_mul]; symm; rw [sum_congr rfl fun _ _ => sum_comm,sum_comm]; /-> ⊢ ∑ y, ∑ x, ∑ x_1, (if y g = x then if y h = x_1 then ∏ l, w l (y l) else 0 else 0) * F x x_1 = … -/ simp
section
variable {β : Type} [Fintype β] [DecidableEq β] (c : Fin 7 → β → ℝ)
def dl {ι : Type} [DecidableEq ι] (i j : Fin 14) (o o' : Fin 14 → ι) : ℝ := if ∀ l, l≠i → l≠j → o l=o' l then 1 else 0
def ob (a : Fin 7 → β) (s : Fin 14) := (gg s,a (gg s))
def AS (f : (Fin 14 → Fin 7 × β) → ℝ) := ∑ σ ∈ GG, ∑ a : Fin 7 → β, sg σ*(∏ g, c g (a g))*f fun l => ob a (σ l)
def e0 (v : Fin 7 × β → Fin 7 × β → Fin 7 × β → Fin 7 × β → ℝ) (g h : Fin 7) := if g=h then ∑ k, ∑ l, c g k*c g l*v (g,k) (g,k) (g,l) (g,l) else ∑ k, ∑ l, c g k^2*c h l^2*v (g,k) (h,l) (g,k) (h,l)
def e1 (v : Fin 7 × β → Fin 7 × β → Fin 7 × β → Fin 7 × β → ℝ) (s t : Fin 14) := e0 c v (gg s) (gg t)-if ss s t then e0 c (fun a b d e => v a b e d) (gg s) (gg t) else 0
lemma HI.as {f : _ → Cf → ℝ} {a : _ → ℝ} (h : ∀ o, HI (f o) (a o)) : HI (fun x => AS c (f · x)) (AS c a) := HI.sum _ fun _ _ => HI.sum _ fun _ _ => (h _).mul _
lemma ASm (t f) : t*AS c f=AS c fun o => t*f o := by simp only [AS,mul_sum]; /-> ⊢ ∑ x ∈ GG, ∑ i, t * ((sg x * ∏ g, c g (i g)) * f fun l => ob i (x l)) = ∑ x ∈ GG, ∑ x_1, (sg x * ∏ g, c g (x_1 g)) * (t * f fun l => ob x_1 (x l)) -/ sr
lemma ASp (f g) : AS c f*AS c g=AS c fun o => AS c fun o' => f o*g o' := by simp only [← ASm]; rw [mul_comm,ASm]; /-> ⊢ (AS c fun o => AS c g * f o) = AS c fun o => f o * AS c g -/ simp only [mul_comm]
def wf (A : Fin 14 → Fin 7 × β → Space → ℝ) (x : Cf) := AS c fun o => ∏ l, A l (o l) (x l)
def rp (φ A : Fin 7 × β → Space → ℝ) (i l : Fin 14) := if l=i then A else φ
lemma wfl {A : Fin 14 → Fin 7 × β → Space → ℝ} (h : ∀ l o, Ob (A l o)) : L2 (wf c A) := memLp_finset_sum _ fun σ _ => memLp_finset_sum _ fun a _ => MemLp.const_mul (l2i (continuous_finset_prod _ fun l _ => (h l _).c.comp (continuous_apply l)).aestronglyMeasurable (by
  --> ⊢ Integrable (fun x => (∏ i, (A i (ob a (σ i)) ∘ fun p => p i) x) * ∏ i, (A i (ob a (σ i)) ∘ fun p => p i) x) volume
  simpa only [prod_mul_distrib,comp_apply] using (HI.pi fun l => hip (h l (ob a (σ l))).l (h l (ob a (σ l))).l).i)) _
lemma wfr (φ A i x) : wf c (rp φ A i) x=AS c fun o => A (o i) (x i)*∏ l ∈ univ.erase i, φ (o l) (x l) := by
  unfold wf; congr 1; funext o; rw [← mul_prod_erase _ _ (mem_univ i)]; congr 1; simp [rp]; /-> o : Fin 14 → Fin 7 × β  ⊢ ∏ x_1 ∈ univ.erase i, rp φ A i x_1 (o x_1) (x x_1) = ∏ l ∈ univ.erase i, φ (o l) (x l) -/ exact prod_congr rfl fun l k => by simp [rp,ne_of_mem_erase k]
lemma rps (φ : Fin 7 × β → Space → ℝ) (i) : rp φ φ i=fun _ => φ := by funext l; /-> l : Fin 14  ⊢ rp φ φ i l = φ -/ simp [rp]
lemma wfd {φ : Fin 7 × β → Space → ℝ} (h : ∀ o, H1 (φ o)) (i k) : Dn i k (wf c fun _ => φ)=wf c (rp φ (fun o => pd k (φ o)) i) := by
  funext x
  --> x : Cf  ⊢ Dn i k (wf c fun x => φ) x = wf c (rp φ (fun o => pd k (φ o)) i) x
  have : HasFDerivAt (wf c fun _ => φ) _ x := HasFDerivAt.fun_sum fun σ _ => HasFDerivAt.fun_sum fun a _ => (HasFDerivAt.finset_prod fun l _ => ((h (ob a (σ l))).d (x l)).hasFDerivAt.comp x (hasFDerivAt_apply l x)).const_mul _
  --> this : HasFDerivAt (wf c fun x => φ) (∑ i ∈ GG, ∑ i_1, (sg i * ∏ g, c g (i_1 g)) • ∑ i_2, (∏ j ∈ univ.erase i_2, (fun x => φ) j ((fun l => ob i_1 (i l)) j) (x j)) • fderiv ℝ (φ (ob i_1 (i i_2))) (x i_2) ∘SL ContinuousLinearMap.proj i_2) x
  rw [Dn,this.fderiv,wfr]; simp only [AS,ContinuousLinearMap.sum_apply,ContinuousLinearMap.smul_apply,smul_eq_mul]
  --> ⊢ ∑ x_1 ∈ GG, ∑ x_2, (sg x_1 * ∏ g, c g (x_2 g)) * ∑ x_3, (∏ x_4 ∈ univ.erase x_3, φ (ob x_2 (x_1 x_4)) (x x_4)) * (fderiv ℝ (φ (ob x_2 (x_1 x_3))) (x x_3) ∘SL ContinuousLinearMap.proj x_3) (Pi.single i (ee k)) = ∑ x_1 ∈ GG, ∑ x_2, (sg x_1 * ∏ g, c g (x_2 g)) * (pd k (φ (ob x_2 (x_1 i))) (x i) * ∏ x_3 ∈ univ.erase i, φ (ob x_2 (x_1 x_3)) (x x_3))
  refine sum_congr rfl fun σ _ => sum_congr rfl fun a _ => ?_
  --> σ : Pm;  x✝¹ : σ ∈ GG;  a : Fin 7 → β;  x✝ : a ∈ univ
  --> ⊢ (sg σ * ∏ g, c g (a g)) * ∑ x_1, (∏ x_2 ∈ univ.erase x_1, φ (ob a (σ x_2)) (x x_2)) * (fderiv ℝ (φ (ob a (σ x_1))) (x x_1) ∘SL ContinuousLinearMap.proj x_1) (Pi.single i (ee k)) = (sg σ * ∏ g, c g (a g)) * (pd k (φ (ob a (σ i))) (x i) * ∏ x_1 ∈ univ.erase i, φ (ob a (σ x_1)) (x x_1))
  rw [sum_eq_single i (fun l _ n => by simp [n]) (by simp)]; /-> ⊢ (sg σ * ∏ g, c g (a g)) * ((∏ x_1 ∈ univ.erase i, φ (ob a (σ x_1)) (x x_1)) * (fderiv ℝ (φ (ob a (σ i))) (x i) ∘SL ContinuousLinearMap.proj i) (Pi.single i (ee k))) = … -/ simp [pd,mul_comm]
lemma wfp (φ) : Pauli 7 (wf c fun _ => φ) := by
  intro i j n s x
  --> i j : Fin 14;  n : i ≠ j;  s : ↑i < 7 ↔ ↑j < 7;  x : Fin 14 → Space
  --> ⊢ wf c (fun x => φ) (x ∘ ⇑(Equiv.swap i j)) = -wf c (fun x => φ) x
  simp only [wf,AS,← sum_neg_distrib]
  --> ⊢ ∑ x_1 ∈ GG, ∑ x_2, (sg x_1 * ∏ g, c g (x_2 g)) * ∏ x_3, φ (ob x_2 (x_1 x_3)) ((x ∘ ⇑(Equiv.swap i j)) x_3) = ∑ x_1 ∈ GG, ∑ x_2, -((sg x_1 * ∏ g, c g (x_2 g)) * ∏ x_3, φ (ob x_2 (x_1 x_3)) (x x_3))
  refine sum_nbij' (·*Equiv.swap i j) (·*Equiv.swap i j) (fun σ h => (Gs h i j).2 s) (fun σ h => (Gs h i j).2 s) (by simp) (by simp) fun σ _ => sum_congr rfl fun a _ => ?_
  --> σ : Pm;  x✝¹ : σ ∈ GG;  a : Fin 7 → β;  x✝ : a ∈ univ
  --> ⊢ (sg σ * ∏ g, c g (a g)) * ∏ x_1, φ (ob a (σ x_1)) ((x ∘ ⇑(Equiv.swap i j)) x_1) = -((sg (σ * Equiv.swap i j) * ∏ g, c g (a g)) * ∏ x_1, φ (ob a ((σ * Equiv.swap i j) x_1)) (x x_1))
  rw [sgs _ n,← Equiv.prod_comp (Equiv.swap i j)]; /-> ⊢ (sg σ * ∏ g, c g (a g)) * ∏ i_1, φ (ob a (σ ((Equiv.swap i j) i_1))) ((x ∘ ⇑(Equiv.swap i j)) ((Equiv.swap i j) i_1)) = -((-sg σ * ∏ g, c g (a g)) * …) -/ simp
variable {c} (hc : ∀ g, ∑ k, c g k^2=1)
include hc
lemma e0e (v) {s t} (n : t≠s) : ∑ a : Fin 7 → β, ∑ b : Fin 7 → β, (∏ g, c g (a g))*(∏ g, c g (b g))*dl s t (ob a) (ob b)*v (ob a s) (ob a t) (ob b s) (ob b t) = e0 c v (gg s) (gg t) := by
  have K : ∀ g, (∃ l, l≠s ∧ l≠t ∧ gg l=g) ↔ ¬(g=gg s ∧ g=gg t) := by revert s t; /-> ⊢ ∀ {s t : Fin 14}, t ≠ s → ∀ (g : Fin 7), (∃ l, l ≠ s ∧ l ≠ t ∧ gg l = g) ↔ ¬(g = gg s ∧ g = gg t) -/ decide +kernel
  let w (l) (k : β × β) := if (l=gg s ∧ l=gg t) ∨ k.1=k.2 then c l k.1*c l k.2 else 0
  have W (l) (h : l≠gg s) : ∑ k, w l k=1 := by simp [w,h,Fintype.sum_prod_type,← sq,hc]
  let F (k l : β × β) := v (gg s,k.1) (gg t,l.1) (gg s,k.2) (gg t,l.2)
  trans ∑ a : Fin 7 → β × β, (∏ l, w l (a l))*F (a (gg s)) (a (gg t))
  --> ⊢ … = ∑ a, (∏ l, w l (a l)) * F (a (gg s)) (a (gg t))
  · rw [← Fintype.sum_prod_type',← (Equiv.arrowProdEquivProdArrow _ _ _).sum_comp]
    refine sum_congr rfl fun a _ => ?_
    --> a : Fin 7 → β × β;  x✝ : a ∈ univ  ⊢ (long)
    congr 1; simp only [w,Fintype.prod_ite_zero,prod_mul_distrib,dl,mul_ite,mul_one,mul_zero]
    refine if_congr ?_ rfl rfl
    --> ⊢ (∀ (l : Fin 14), l ≠ s → l ≠ t → ob ((Equiv.arrowProdEquivProdArrow (Fin 7) (fun i => β) fun i => β) a).1 l = ob ((Equiv.arrowProdEquivProdArrow (Fin 7) (fun i => β) fun i => β) a).2 l) ↔ ∀ (i : Fin 7), i = gg s ∧ i = gg t ∨ (a i).1 = (a i).2
    simp only [or_iff_not_imp_left,← K]; simp [ob]; /-> ⊢ (∀ (l : Fin 14), ¬l = s → ¬l = t → (a (gg l)).1 = (a (gg l)).2) ↔ ∀ (i : Fin 7) (x : Fin 14), ¬x = s → ¬x = t → gg x = i → (a i).1 = (a i).2 -/ grind
  --> ⊢ ∑ a, (∏ l, w l (a l)) * F (a (gg s)) (a (gg t)) = e0 c v (gg s) (gg t)
  unfold e0; split_ifs with e
  --> e : gg s = gg t  ⊢ … = ∑ k, ∑ l, c (gg s) k * c (gg s) l * v (gg s, k) (gg s, k) (gg s, l) (gg s, l)
  · obtain ⟨h,m⟩ := exists_ne (gg s)
    --> h : Fin 7;  m : h ≠ gg s
    rw [← e,marg m w W fun k _ => F k k]; simp only [← sum_mul,← mul_sum,W h m]; /-> ⊢ ∑ x, w (gg s) x * 1 * F x x = ∑ k, ∑ l, c (gg s) k * c (gg s) l * v (gg s, k) (gg s, k) (gg s, l) (gg s, l) -/ simp [w,F,e,Fintype.sum_prod_type]
  --> e : ¬gg s = gg t
  --> ⊢ … = ∑ k, ∑ l, c (gg s) k ^ 2 * c (gg t) l ^ 2 * v (gg s, k) (gg t, l) (gg s, k) (gg t, l)
  · rw [marg (Ne.symm e) w W]; /-> ⊢ ∑ k, ∑ k', w (gg s) k * w (gg t) k' * F k k' = … -/ simp [w,F,e,Ne.symm e,Fintype.sum_prod_type,sq]
lemma slater (v) {i j} (n : j≠i) : AS c (fun o => AS c fun o' => v (o i) (o j) (o' i) (o' j)*dl i j o o') = ∑ σ ∈ GG, e1 c v (σ i) (σ j) := by
  refine sum_congr rfl fun σ h => ?_
  --> σ : Pm;  h : σ ∈ GG
  --> ⊢ (∑ a, (sg σ * ∏ g, c g (a g)) * (fun o => …) fun l => ob a (σ l)) = e1 c v (σ i) (σ j)
  let X (τ : Pm) := sg σ*sg τ*∑ a : Fin 7 → β, ∑ b : Fin 7 → β, (∏ g, c g (a g))*(∏ g, c g (b g))*dl i j (fun l => ob a (σ l)) (fun l => ob b (τ l))*v (ob a (σ i)) (ob a (σ j)) (ob b (τ i)) (ob b (τ j))
  trans ∑ τ ∈ GG, X τ
  --> ⊢ … = ∑ τ ∈ GG, X τ
  · simp only [X,AS,mul_sum]; rw [sum_comm]; /-> ⊢ ∑ y ∈ GG, ∑ x, ∑ i_1, (sg σ * ∏ g, c g (x g)) * ((sg y * ∏ g, c g (i_1 g)) * (v (ob x (σ i)) (ob x (σ j)) (ob i_1 (y i)) (ob i_1 (y j)) * dl i j (fun l => ob x (σ l)) fun l => ob i_1 (y l))) = ∑ τ ∈ GG, ∑ x, ∑ i_1, sg σ * sg τ * ((((∏ g, c g (x g)) * ∏ g, c g (i_1 g)) * dl i j (fun l => ob x (σ l)) fun l => ob i_1 (τ l)) * v (ob x (σ i)) (ob x (σ j)) (ob i_1 (τ i)) (ob i_1 (τ j))) -/ sr
  --> ⊢ ∑ τ ∈ GG, X τ = e1 c v (σ i) (σ j)
  have D (τ : Pm) (e : ∀ l, l≠i → l≠j → τ l=σ l) (a b : Fin 7 → β) : dl i j (fun l => ob a (σ l)) (fun l => ob b (τ l))=dl (σ i) (σ j) (ob a) (ob b) := if_congr (by rw [σ.surjective.forall (p:=fun l => l≠σ i → _)]; simp +contextual [e]) rfl rfl
  have ne : σ*Equiv.swap i j≠σ := by simp [n.symm]
  have m := σ.injective.ne n
  --> m : σ j ≠ σ i
  rw [← add_sum_erase _ _ h,e1,sub_eq_add_neg]; congr 1
  --> ⊢ X σ = e0 c v (gg (σ i)) (gg (σ j))
  · simp only [X,sg2,one_mul,D σ fun _ _ _ => rfl]; /-> ⊢ ∑ x, ∑ x_1, ((∏ g, c g (x g)) * ∏ g, c g (x_1 g)) * dl (σ i) (σ j) (ob x) (ob x_1) * v (ob x (σ i)) (ob x (σ j)) (ob x_1 (σ i)) (ob x_1 (σ j)) = e0 c v (gg (σ i)) (gg (σ j)) -/ exact e0e hc v m
  --> ⊢ ∑ x ∈ GG.erase σ, X x = -if ss (σ i) (σ j) then e0 c (fun a b d e => v a b e d) (gg (σ i)) (gg (σ j)) else 0
  rw [sum_congr rfl (g:=fun τ => if τ=σ*Equiv.swap i j then X τ else 0),sum_ite_eq',neg_ite,neg_zero]
  --> ⊢ (if σ * Equiv.swap i j ∈ GG.erase σ then X (σ * Equiv.swap i j) else 0) = if ss (σ i) (σ j) then -… else 0
  · refine if_congr (by rw [mem_erase,Gs h]; have := mG.1 h; simp only [ss] at *; simp only [this]; tauto) ?_ rfl
    --> ⊢ X (σ * Equiv.swap i j) = -e0 c (fun a b d e => v a b e d) (gg (σ i)) (gg (σ j))
    simp only [X,D (σ*Equiv.swap i j) fun l a b => by simp [Equiv.swap_apply_of_ne_of_ne a b],sgs _ n.symm,mul_neg,sg2]
    --> ⊢ -1 * ∑ x, ∑ x_1, ((∏ g, c g (x g)) * ∏ g, c g (x_1 g)) * dl (σ i) (σ j) (ob x) (ob x_1) * v (ob x (σ i)) (ob x (σ j)) (ob x_1 ((σ * Equiv.swap i j) i)) (ob x_1 ((σ * Equiv.swap i j) j)) = …
    rw [← e0e hc _ m]; /-> ⊢ … = -∑ a, ∑ b, ((∏ g, c g (a g)) * ∏ g, c g (b g)) * dl (σ i) (σ j) (ob a) (ob b) * v (ob a (σ i)) (ob a (σ j)) (ob b (σ j)) (ob b (σ i)) -/ simp
  --> ⊢ ∀ x ∈ GG.erase σ, X x = if x = σ * Equiv.swap i j then X x else 0
  intro τ k; split_ifs with e; /-> τ : Pm;  k : τ ∈ GG.erase σ;  e : τ = σ * Equiv.swap i j  ⊢ X τ = X τ -/ rfl
  --> τ : Pm;  k : τ ∈ GG.erase σ;  e : ¬τ = σ * Equiv.swap i j  ⊢ X τ = 0
  rw [mem_erase] at k
  --> k : τ ≠ σ ∧ τ ∈ GG
  refine mul_eq_zero_of_right _ (sum_eq_zero fun a _ => sum_eq_zero fun b _ => ?_)
  --> a : Fin 7 → β;  x✝¹ : a ∈ univ;  b : Fin 7 → β;  x✝ : b ∈ univ
  --> ⊢ (((∏ g, c g (a g)) * ∏ g, c g (b g)) * dl i j (fun l => ob a (σ l)) fun l => ob b (τ l)) * v (ob a (σ i)) (ob a (σ j)) (ob b (τ i)) (ob b (τ j)) = 0
  rw [dl,if_neg]; /-> ⊢ ((∏ g, c g (a g)) * ∏ g, c g (b g)) * 0 * v (ob a (σ i)) (ob a (σ j)) (ob b (τ i)) (ob b (τ j)) = 0 -/ simp
  --> ⊢ ¬∀ (l : Fin 14), l ≠ i → l ≠ j → ob a (σ l) = ob b (τ l)
  intro H
  --> H : ∀ (l : Fin 14), l ≠ i → l ≠ j → ob a (σ l) = ob b (τ l)  ⊢ False
  have I : ∀ s t, gg s=gg t → ss s t → s=t := by decide
  have E (l) (u : l≠i) (v : l≠j) : σ l=τ l := I _ _ (congrArg Prod.fst (H l u v)) ((mG.1 h l).trans (mG.1 k.2 l).symm)
  have k := k.1
  --> k : τ ≠ σ
  have si := σ.injective; have ti := τ.injective
  --> si : Injective ⇑σ;  ti : Injective ⇑τ
  obtain ⟨x,hx⟩ := σ.surjective (τ i); obtain ⟨y,hy⟩ := σ.surjective (τ j)
  --> x : Fin 14;  hx : σ x = τ i;  y : Fin 14;  hy : σ y = τ j
  have x2 : x=i ∨ x=j := by by_contra! z; /-> z : x ≠ i ∧ x ≠ j  ⊢ False -/ exact z.1 (ti ((E x z.1 z.2).symm.trans hx))
  have y2 : y=i ∨ y=j := by by_contra! z; /-> z : y ≠ i ∧ y ≠ j  ⊢ False -/ exact z.2 (ti ((E y z.1 z.2).symm.trans hy))
  have xy : x≠y := fun z => n (ti (by rw [← hx,← hy,z]))
  clear H I D X m ne h hc
  rcases x2 with z|z
  --> z : x = i
  · exact k (Equiv.ext fun l => by grind)
  --> z : x = j
  · exact e (Equiv.ext fun l => by rw [Equiv.Perm.mul_apply,Equiv.swap_apply_def]; /-> l : Fin 14  ⊢ τ l = σ (if l = i then j else if l = j then i else l) -/ grind)
variable {φ : Fin 7 × β → Space → ℝ} (hφ : ∀ o, Ob (φ o)) (hon : ∀ a b, ip (φ a) (φ b)=if a=b then 1 else 0)
include hφ hon
lemma pdl (i j) (o o' : Fin 14 → Fin 7 × β) : (∏ l, if l=i ∨ l=j then 1 else ip (φ (o l)) (φ (o' l)))=dl i j o o' := by
  simp only [hon,← ite_or,Fintype.prod_boole,dl]; congr 1; /-> ⊢ (∀ (i_1 : Fin 14), (i_1 = i ∨ i_1 = j) ∨ o i_1 = o' i_1) = ∀ (l : Fin 14), l ≠ i → l ≠ j → o l = o' l -/ exact propext (forall_congr' fun l => by tauto)
lemma wf1 {A B : Fin 7 × β → Space → ℝ} (a : ∀ o, L2 (A o)) (b : ∀ o, L2 (B o)) : HI (fun x => ∑ i, wf c (rp φ A i) x*wf c (rp φ B i) x) (GG.card*(2*∑ g, ∑ k, c g k^2*ip (A (g,k)) (B (g,k)))) := by
  let f (g) := ∑ k, c g k^2*ip (A (g,k)) (B (g,k))
  refine (HI.sum univ (a:=fun i => ∑ σ ∈ GG, f (gg (σ i))) fun i _ => ?_).c (fun _ => rfl) ?_
  --> i : Fin 14;  x✝ : i ∈ univ
  --> ⊢ HI (fun x => wf c (rp φ A i) x * wf c (rp φ B i) x) (∑ σ ∈ GG, f (gg (σ i)))
  · obtain ⟨j,n⟩ := exists_ne i
    --> j : Fin 14;  n : j ≠ i
    have H (o o' : Fin 14 → Fin 7 × β) := (HI.pi fun l => hip (f:=rp φ A i l (o l)) (g:=rp φ B i l (o' l)) (by unfold rp; split_ifs; exact a _; exact (hφ _).l) (by unfold rp; split_ifs; exact b _; exact (hφ _).l)).c (fun _ => rfl) (b:=ip (A (o i)) (B (o' i))*ip (φ (o j)) (φ (o' j))*dl i j o o') (by
      --> o o' : Fin 14 → Fin 7 × β
      --> ⊢ ip (A (o i)) (B (o' i)) * ip (φ (o j)) (φ (o' j)) * dl i j o o' = ∏ i_1, ip (rp φ A i i_1 (o i_1)) (rp φ B i i_1 (o' i_1))
      rw [pr2 n,← pdl hc hφ hon]; congr 1; simp [rp,n]; /-> ⊢ (∏ l, if l = i ∨ l = j then 1 else ip (φ (o l)) (φ (o' l))) = ∏ l, if l = i ∨ l = j then 1 else ip (rp φ A i l (o l)) (rp φ B i l (o' l)) -/ exact prod_congr rfl fun l _ => by by_cases e : l=i <;> simp [rp,e])
    --> H : ∀ (o o' : Fin 14 → Fin 7 × β), HI (fun x => ∏ i_1, rp φ A i i_1 (o i_1) (x i_1) * rp φ B i i_1 (o' i_1) (x i_1)) (ip (A (o i)) (B (o' i)) * ip (φ (o j)) (φ (o' j)) * dl i j o o')
    refine (HI.as c fun o => HI.as c (H o)).c (fun x => by simp only [wf,ASp,prod_mul_distrib]) ?_
    --> ⊢ ∑ σ ∈ GG, f (gg (σ i)) = AS c fun o => AS c fun o_1 => ip (A (o i)) (B (o_1 i)) * ip (φ (o j)) (φ (o_1 j)) * dl i j o o_1
    rw [slater hc (fun a b d e => ip (A a) (B d)*ip (φ b) (φ e)) n]
    --> ⊢ ∑ σ ∈ GG, f (gg (σ i)) = ∑ σ ∈ GG, e1 c (fun a b d e => ip (A a) (B d) * ip (φ b) (φ e)) (σ i) (σ j)
    refine sum_congr rfl fun σ _ => ?_
    --> σ : Pm;  x✝ : σ ∈ GG
    --> ⊢ f (gg (σ i)) = e1 c (fun a b d e => ip (A a) (B d) * ip (φ b) (φ e)) (σ i) (σ j)
    have I : ∀ s t, t≠s → gg s=gg t → ¬ss s t := by decide
    by_cases e : gg (σ i)=gg (σ j)
    --> e : gg (σ i) = gg (σ j)
    · rw [e1,if_neg (I _ _ (σ.injective.ne n) e)]; /-> ⊢ f (gg (σ i)) = e0 c (fun a b d e => ip (A a) (B d) * ip (φ b) (φ e)) (gg (σ i)) (gg (σ j)) - 0 -/ simp [e0,e,hon,f,sq]
    --> e : ¬gg (σ i) = gg (σ j)
    · simp [e1,e0,e,Ne.symm e,hon,f,← sum_mul,← mul_sum,hc]
  --> ⊢ ↑(#GG) * (2 * ∑ g, ∑ k, c g k ^ 2 * ip (A (g, k)) (B (g, k))) = ∑ i, ∑ σ ∈ GG, f (gg (σ i))
  rw [sum_comm (t:=GG)]; simp only [fun σ : Pm => Equiv.sum_comp σ fun s => f (gg s),sum_const,nsmul_eq_mul]; congr 1
  --> ⊢ 2 * ∑ g, ∑ k, c g k ^ 2 * ip (A (g, k)) (B (g, k)) = ∑ i, f (gg i)
  change 2*∑ g, f g=_; clear_value f; simp [Fin.sum_univ_succ,gg]; /-> ⊢ 2 * (f 0 + (f 1 + (f 2 + (f 3 + (f 4 + (f 5 + f 6)))))) = f 0 + (f 1 + (f 2 + (f 3 + (f 4 + (f 5 + (f 6 + (f 0 + (f 1 + (f 2 + (f 3 + (f 4 + (f 5 + f 6)))))))))))) -/ ring
lemma wf2 {V : Space × Space → ℝ} (bV : Bd V) (b2 : ∀ i j, Bd fun x : Cf => V (x i,x j)) :
    HI (fun y => V y*(GG.card*(4*(∑ g, ∑ k, c g k^2*(φ (g,k) y.1*φ (g,k) y.1))*(∑ g, ∑ k, c g k^2*(φ (g,k) y.2*φ (g,k) y.2))-2*(∑ g, ∑ k, c g k^2*(φ (g,k) y.1*φ (g,k) y.2))^2+
      ∑ g, (2*(∑ k, c g k*(φ (g,k) y.1*φ (g,k) y.2))^2-4*(∑ k, c g k^2*(φ (g,k) y.1*φ (g,k) y.1))*(∑ k, c g k^2*(φ (g,k) y.2*φ (g,k) y.2))+2*(∑ k, c g k^2*(φ (g,k) y.1*φ (g,k) y.2))^2))))
    (S2 fun i j => ex (wf c fun _ => φ) fun x => V (x i,x j)) := by
  let F (y : Space × Space) (a b d e) := φ a y.1*φ d y.1*(φ b y.2*φ e y.2)
  let v (a b d e) := ∫ y, V y*F y a b d e
  have P (a b) := hip (hφ a).l (hφ b).l
  --> P : ∀ (a b : Fin 7 × β), HI (fun x => φ a x * φ b x) (ip (φ a) (φ b))
  have I (a b d e) : HI (fun y => V y*F y a b d e) (v a b d e) := hi (((P a d).prod (P b e)).i.mul_of_top_right bV)
  have r : HI rho 1 := ((hga one_pos 0).mul _).c (fun _ => rfl) (inv_mul_cancel₀ (by positivity)).symm
  have E (i j) (n : j≠i) : ex (wf c fun _ => φ) (fun x => V (x i,x j)) = ∑ σ ∈ GG, e1 c v (σ i) (σ j) := by
    rw [← slater hc v n]
    --> ⊢ … = AS c fun o => AS c fun o' => v (o i) (o j) (o' i) (o' j) * dl i j o o'
    refine ((HI.as c fun o => HI.as c (f:=fun o' x => V (x i,x j)*∏ l, φ (o l) (x l)*φ (o' l) (x l)) fun o' => ?_).c (fun x => by simp only [sq,wf,ASp,prod_mul_distrib]; simp only [ASm]) rfl).e
    --> o o' : Fin 14 → Fin 7 × β
    --> ⊢ HI (fun x => V (x i, x j) * ∏ l, φ (o l) (x l) * φ (o' l) (x l)) (v (o i) (o j) (o' i) (o' j) * dl i j o o')
    have J : Integrable fun x : Cf => V (x i,x j)*∏ l, φ (o l) (x l)*φ (o' l) (x l) := (HI.pi fun l => P (o l) (o' l)).i.mul_of_top_right (b2 i j)
    refine ⟨J,?_⟩
    --> ⊢ ∫ (x : Cf), V (x i, x j) * ∏ l, φ (o l) (x l) * φ (o' l) (x l) = v (o i) (o j) (o' i) (o' j) * dl i j o o'
    rw [← pdl hc hφ hon]
    --> ⊢ … = v (o i) (o j) (o' i) (o' j) * ∏ l, if l = i ∨ l = j then 1 else ip (φ (o l)) (φ (o' l))
    refine ((hi J).m2 n).eq ((HI.pi (f:=fun l y => if l=i ∨ l=j then rho y else φ (o l) y*φ (o' l) y) fun l => by split_ifs; exact r; exact P _ _).mul _) fun x => ?_
    --> x : Cf
    --> ⊢ rho (x i) * rho (x j) * ∫ (y : Space) (z : Space), V (u2 x i j y z i, u2 x i j y z j) * ∏ l, φ (o l) (u2 x i j y z l) * φ (o' l) (u2 x i j y z l) = v (o i) (o j) (o' i) (o' j) * ∏ i_1, if i_1 = i ∨ i_1 = j then rho (x i_1) else φ (o i_1) (x i_1) * φ (o' i_1) (x i_1)
    let Q := ∏ l, if l=i ∨ l=j then 1 else φ (o l) (x l)*φ (o' l) (x l)
    have e (y z) : ∏ l, φ (o l) (u2 x i j y z l)*φ (o' l) (u2 x i j y z l)=F (y,z) (o i) (o j) (o' i) (o' j)*Q := by
      rw [pr2 n,u2i n,u2j]; congr 1; /-> ⊢ (∏ l, if l = i ∨ l = j then 1 else φ (o l) (u2 x i j y z l) * φ (o' l) (u2 x i j y z l)) = Q -/ exact prod_congr rfl fun l _ => by split_ifs with h; rfl; /-> l : Fin 14;  x✝ : l ∈ univ;  h : ¬(l = i ∨ l = j)  ⊢ φ (o l) (u2 x i j y z l) * φ (o' l) (u2 x i j y z l) = φ (o l) (x l) * φ (o' l) (x l) -/ simp [u2,not_or.1 h]
    simp only [e,u2i n,u2j,← mul_assoc (V _),integral_mul_const]
    --> ⊢ rho (x i) * rho (x j) * ((∫ (a : Space) (a_1 : Space), V (a, a_1) * F (a, a_1) (o i) (o j) (o' i) (o' j)) * Q) = …
    rw [pr2 n,← integral_prod _ (I _ _ _ _).i]; simp +contextual only [true_or,or_true,if_true,if_false]
    --> ⊢ rho (x i) * rho (x j) * ((∫ (z : Space × Space), V z * F z (o i) (o j) (o' i) (o' j) ∂volume.prod volume) * Q) = v (o i) (o j) (o' i) (o' j) * (rho (x i) * rho (x j) * ∏ x_1, if x_1 = i ∨ x_1 = j then 1 else φ (o x_1) (x x_1) * φ (o' x_1) (x x_1))
    change _*(v _ _ _ _*Q)=_*(_*Q); /-> ⊢ rho (x i) * rho (x j) * (v (o i) (o j) (o' i) (o' j) * Q) = v (o i) (o j) (o' i) (o' j) * (rho (x i) * rho (x j) * Q) -/ ring
  --> E : ∀ (i j : Fin 14), j ≠ i → (ex (wf c fun x => φ) fun x => V (x i, x j)) = ∑ σ ∈ GG, e1 c v (σ i) (σ j)
  have E2 : S2 (fun i j => ∑ σ ∈ GG, e1 c v (σ i) (σ j)) = GG.card*S2 (e1 c v) := by
    rw [← nsmul_eq_mul,← sum_const,S2,sum_congr rfl fun _ _ => sum_comm,sum_comm]
    --> ⊢ ∑ y ∈ GG, ∑ x, ∑ x_1 ∈ univ.erase x, e1 c v (y x) (y x_1) = ∑ _x ∈ GG, S2 (e1 c v)
    refine sum_congr rfl fun σ _ => (S2e _).trans ?_
    --> σ : Pm;  x✝ : σ ∈ GG  ⊢ ∑ i, ∑ j, e1 c v (σ i) (σ j) - ∑ i, e1 c v (σ i) (σ i) = S2 (e1 c v)
    simp only [S2e,Equiv.sum_comp σ (e1 c v _),Equiv.sum_comp σ fun i => e1 c v i i,Equiv.sum_comp σ fun i => ∑ j, e1 c v i j]
  rw [S2c E,E2]
  --> ⊢ HI … (↑(#GG) * S2 (e1 c v))
  have K {F : Space × Space → Fin 7 × β → Fin 7 × β → Fin 7 × β → Fin 7 × β → ℝ} {v : Fin 7 × β → Fin 7 × β → Fin 7 × β → Fin 7 × β → ℝ} (I : ∀ a b d e, HI (fun y => V y*F y a b d e) (v a b d e)) (g h) : HI (fun y => V y*e0 c (F y) g h) (e0 c v g h) := by
    unfold e0; /-> ⊢ HI (fun y => V y * if g = h then ∑ k, ∑ l, c g k * c g l * F y (g, k) (g, k) (g, l) (g, l) else ∑ k, ∑ l, c g k ^ 2 * c h l ^ 2 * F y (g, k) (h, l) (g, k) (h, l)) (if g = h then ∑ k, ∑ l, c g k * c g l * v (g, k) (g, k) (g, l) (g, l) else ∑ k, ∑ l, c g k ^ 2 * c h l ^ 2 * v (g, k) (h, l) (g, k) (h, l)) -/ split_ifs <;> simp only [mul_sum,mul_left_comm (V _)] <;> exact HI.sum _ fun _ _ => HI.sum _ fun _ _ => (I _ _ _ _).mul _
  have K2 (s t) : HI (fun y => V y*e1 c (F y) s t) (e1 c v s t) := by
    unfold e1; split_ifs <;> simp only [mul_sub,sub_zero]
    --> h✝ : ss s t
    --> ⊢ HI (fun y => V y * e0 c (F y) (gg s) (gg t) - V y * e0 c (fun a b d e => F y a b e d) (gg s) (gg t)) (e0 c v (gg s) (gg t) - e0 c (fun a b d e => v a b e d) (gg s) (gg t))
    exacts [(K I _ _).sub (K (fun a b d e => I a b e d) _ _),K I _ _]
  refine ((HI.sum univ fun s _ => HI.sum (univ.erase s) fun t _ => K2 s t).mul GG.card).c (fun y => ?_) rfl
  --> y : Space × Space  ⊢ … = ↑(#GG) * ∑ i, ∑ i_1 ∈ univ.erase i, V y * e1 c (F y) i i_1
  have R (a b d e : Fin 7 → ℝ) : 4*(∑ g, a g)*(∑ g, b g)-2*(∑ g, d g)^2+∑ g, (2*e g^2-4*a g*b g+2*d g^2) = S2 fun s t => (if gg s=gg t then e (gg s)*e (gg s) else a (gg s)*b (gg t))-if ss s t then (if gg s=gg t then e (gg s)*e (gg s) else d (gg s)*d (gg t)) else 0 := by
    rw [S2e]; simp [Fin.sum_univ_succ,gg,ss,-sum_sub_distrib]; ring
  rw [R]; simp only [← mul_sum]; rw [mul_left_comm]; congr 2
  refine S2c fun s t _ => ?_
  --> s t : Fin 14;  x✝ : t ≠ s  ⊢ (long)
  simp only [e1,e0,sum_mul_sum,F]; congr 1 <;> split_ifs <;> sr
end
end
section
open Numerics
section
variable {α : Type}
lemma lcs (n m) (c : ℕ → ℕ → ℝ) (f : ℕ → α → ℝ) (x) : lc n (fun j => ∑ s ∈ range m, c s j) f x=∑ s ∈ range m, lc n (c s) f x := by simp only [lc,sum_mul]; /-> ⊢ ∑ x_1 ∈ range n, ∑ i ∈ range m, c i x_1 * f x_1 x = ∑ s ∈ range m, ∑ i ∈ range n, c s i * f i x -/ exact sum_comm
lemma lca (n) (c d : ℕ → ℝ) (f : ℕ → α → ℝ) (x) : lc n (fun j => c j+d j) f x=lc n c f x+lc n d f x := by simp only [lc,add_mul,sum_add_distrib]
lemma lci {n i} (h : i<n) (c) (f : ℕ → α → ℝ) (x) : lc n (fun j => if i=j then c else 0) f x=c*f i x := by simp [lc,h]
end
lemma srm (m n) (f : ℕ → ℝ) : ∑ a ∈ range (m*n), f a=∑ p ∈ range m, ∑ q ∈ range n, f (p*n+q) := by
  induction m with
  | zero => simp
  | succ m h => rw [Nat.succ_mul,sum_range_add,h,sum_range_succ]
lemma dm {n q : ℕ} (h : q<n) (p : ℕ) : (p*n+q)/n=p ∧ (p*n+q)%n=q := (Nat.div_mod_unique (by omega)).2 ⟨by ring,h⟩
lemma foldT (n) (f : ℕ → ℕ → ℝ) (h : ∀ a b, f a b=f b a) : ∑ a ∈ range n, ∑ b ∈ range n, f a b=∑ a ∈ range n, ∑ b ∈ range (a+1), wt a b*f a b := by
  induction n with
  | zero => simp
  | succ n k =>
    rw [sum_range_succ (fun a => ∑ b ∈ range (a+1), _),← k]; simp only [sum_range_succ,sum_add_distrib]
    rw [rc (f:=fun b => wt n b*f n b) (g:=fun b => 2*f b n) fun b l => by simp [wt,l.ne',h n]]; simp [wt,← mul_sum,h n]; ring
lemma dde (a b) : dd a b=if a=b then 1 else 0 := by simp [dd]
lemma pv (x) : 0<posv x := by unfold posv; split_ifs <;> simp [*]
lemma mome (n) : mom n=mo n := by
  induction n using Nat.twoStepInduction with
  | zero => rw [mom]; simp [mo]
  | one => rw [mom]; simp [mo]
  | more n a _ => rw [mom]; simp [mo,a]
lemma moo (n) (h : n%2=1) : mo n=0 := by
  induction n using Nat.twoStepInduction with
  | zero => simp at h
  | one => simp [mo]
  | more n a _ => simp [mo,a (by omega)]
lemma hIn (a A n b B m c C) (h : 0<a+b+c) : HI (fun x => p1 a A n x*p1 b B m x*g1 c C x) (In a A n b B m c C) := (hI1 _ _ _ _ _ _ _ _ h).c (fun _ => rfl) (by
  --> ⊢ In a A n b B m c C = I1 a A n b B m c C
  simp only [In,I1,PI,bino,mome]; congr 1; exact rc fun i _ => rc fun j _ => by split_ifs with h <;> simp [moo, *])
def q1 (k d a : ℕ) := lc (1+2*d) (co k d a) fun s => p1 (fa k a) (fx k a) (fnn k a+2*s-2*d)
lemma q10 (k a) : q1 k 0 a=p1 (fa k a) (fx k a) (fnn k a) := by funext x; /-> x : ℝ  ⊢ q1 k 0 a x = p1 (fa k a) (fx k a) (fnn k a) x -/ simp [q1,lc,co]
lemma q11 (k a) : q1 k 1 a=d2 (fa k a) (fx k a) (fnn k a) := by funext x; /-> x : ℝ  ⊢ q1 k 1 a x = d2 (fa k a) (fx k a) (fnn k a) x -/ simp [q1,d2,lc,co,dc]
lemma hJJ (k d a e b) {c} (h : 0≤c) (C) : HI (fun x => q1 k d a x*q1 k e b x*g1 c C x) (JJ k d a e b c C) :=
  (HI.rs (1+2*d) (co k d a) fun s _ => HI.rs (1+2*e) (co k e b) fun t _ => hIn (fa k a) (fx k a) (fnn k a+2*s-2*d) (fa k b) (fx k b) (fnn k b+2*t-2*e) c C (add_pos_of_pos_of_nonneg (add_pos (pv _) (pv _)) h)).c (fun x => by simp only [q1,lc,fa]; rw [sum_mul_sum]; simp only [mul_sum,sum_mul]; sr) rfl
def ch (d i : ℕ) := tp fun k => q1 k (kd d k) (ix k i)
def Dh (i : ℕ) (x : Space) := ∑ d ∈ range 3, ch (d+1) i x
lemma kd0 (k) : kd 0 k=0 := by simp [kd]
lemma lap (i) : Lap (ch 0 i) (Dh i) := by
  convert lapp (fun k => fa k (ix k i)) (fun k => fx k (ix k i)) (fun k => fnn k (ix k i)) fun _ => pv _ using 1
  --> ⊢ ch 0 i = tp fun k => p1 (fa (↑k) (ix (↑k) i)) (fx (↑k) (ix (↑k) i)) (fnn (↑k) (ix (↑k) i))
  · simp only [ch,kd0,q10]
  --> ⊢ Dh i = fun x => ∑ k, dp (fun k => fa (↑k) (ix (↑k) i)) (fun k => fx (↑k) (ix (↑k) i)) (fun k => fnn (↑k) (ix (↑k) i)) k x
  funext x; /-> x : Space  ⊢ Dh i x = ∑ k, dp (fun k => fa (↑k) (ix (↑k) i)) (fun k => fx (↑k) (ix (↑k) i)) (fun k => fnn (↑k) (ix (↑k) i)) k x -/ simp [Dh,sum_range_succ,Fin.sum_univ_three,ch,dp,tp,Fin.prod_univ_three,kd,q10,q11]
def ps (c : ℕ → ℝ) := pt fun k => sc (c k)
lemma pta (c k) : pt c k=c k := rfl
lemma ptn (a b) : ‖pt a-pt b‖^2=∑ k ∈ range 3, (a k-b k)^2 := by simp [nsq,pta,sum_range_succ]
lemma pse {a b : ℕ → ℝ} (h : ∀ k<3, a k=b k) : ps a=ps b := by ext k; /-> k : Fin 3  ⊢ (ps a).ofLp k = (ps b).ofLp k -/ simp only [ps,pta,h k k.2]
lemma p3 (f : ℕ → ℝ) : ∏ k ∈ range 3, f k=f 0*f 1*f 2 := by simp [prod_range_succ]
lemma hch (d i e j) {c} (h : 0≤c) (C) : HI (fun x => ch d i x*ch e j x*ga c (ps C) x) (∏ k ∈ range 3, JJ k (kd d k) (ix k i) (kd e k) (ix k j) c (sc (C k))) :=
  (HI.tp fun k => hJJ k (kd d k) (ix k i) (kd e k) (ix k j) h (sc (C k))).c (fun x => by simp only [ch,tp,gat,prod_mul_distrib,ps,pta]) (prod_range _)
lemma T0e (k d a e b) : T0 k d a e b=JJ k d a e b 0 0 := by unfold T0 T00 T01 T10 T11; /-> ⊢ (if d = 0 ∧ e = 0 then JJ k 0 a 0 b 0 0 else if d = 1 ∧ e = 0 ∧ a < nW ∧ b < n1 then JJ k 1 a 0 b 0 0 else if d = 1 ∧ e = 1 then JJ k 1 a 1 b 0 0 else if d = 0 ∧ e = 1 then JJ k 0 a 1 b 0 0 else JJ k d a e b 0 0) = JJ k d a e b 0 0 -/ split_ifs <;> simp_all
lemma hG0 (d i e j) : HI (fun x => ch d i x*ch e j x) (G0 d i e j) := (hch d i e j le_rfl 0).c (by simp [ga]) (by simp [G0,T0e,sc])
lemma hDS (i j) : HI (fun x => Dh i x*ch 0 j x) (DS i j) := (HI.sum _ fun d _ => hG0 (d+1) i 0 j).c (fun _ => sum_mul ..) rfl
lemma chis {j} {a c : ℕ → ℝ} {n : ℕ → ℕ} (h : ∀ k<3, fa k (ix k j)=a k ∧ fc k (ix k j)=c k ∧ fnn k (ix k j)=n k) : ch 0 j=tp fun k => p1 (a k) (sc (c k)) (n k) := by
  unfold ch; congr 1; funext k; /-> k : Fin 3  ⊢ q1 (↑k) (kd 0 ↑k) (ix (↑k) j) = p1 (a ↑k) (sc (c ↑k)) (n ↑k) -/ simp only [kd0,q10,fx,h k k.2]
lemma chg {j a} {c : ℕ → ℝ} (h : ∀ k<3, fa k (ix k j)=a ∧ fc k (ix k j)=c k ∧ fnn k (ix k j)=0) : ch 0 j=ga a (ps c) := by
  rw [chis h]; funext x; /-> x : Space  ⊢ tp (fun k => p1 a (sc (c ↑k)) 0) x = ga a (ps c) x -/ simp [tp,gat,p1,ps,pta]
def Nu (A : ℕ) := ps (nx A)
def gs (f : ℕ) (r : ℝ) := ∑ t ∈ range (gn f), gc f t*exp (-gx f t*r^2)
@[fun_prop] lemma cgs (f) : Continuous (gs f) := by unfold gs; /-> ⊢ Continuous fun r => ∑ t ∈ range (gn f), gc f t * rexp (-gx f t * r ^ 2) -/ fun_prop
@[fun_prop] lemma cga (a c) : Continuous (ga a c) := by unfold ga; fun_prop
lemma gbl (f) {a r b : ℝ} (h : 0≤a) (k : a≤r) (l : r≤b) : gb f a b≤gs f r ∧ gs f r≤gb f b a := by
  have e (t) {a b : ℝ} (h : 0≤a) (k : a≤b) : exp (-gx f t*(b*b))≤exp (-gx f t*(a*a)) := exp_le_exp.2 (mul_le_mul_of_nonpos_left (mul_self_le_mul_self h k) (neg_nonpos.2 (abs_nonneg _)))
  constructor <;> refine rl fun t _ => ?_ <;> rw [sq] <;> split_ifs <;> nlinarith [e t h k,e t (h.trans k) l]
lemma cov {r : ℝ} (h : 0≤r) : RR≤r ∨ ∃ i<nr, 0≤rr i ∧ rr i≤r ∧ r≤rr (i+1) := by
  unfold RR; generalize nr=n
  --> n : ℕ  ⊢ rr n ≤ r ∨ ∃ i < n, 0 ≤ rr i ∧ rr i ≤ r ∧ r ≤ rr (i + 1)
  induction n with
  --> ⊢ rr 0 ≤ r ∨ ∃ i < 0, 0 ≤ rr i ∧ rr i ≤ r ∧ r ≤ rr (i + 1)
  | zero => left; /-> ⊢ rr 0 ≤ r -/ simpa [rr]
  | succ n k =>
    --> k : rr n ≤ r ∨ ∃ i < n, 0 ≤ rr i ∧ rr i ≤ r ∧ r ≤ rr (i + 1)
    --> ⊢ rr (n + 1) ≤ r ∨ ∃ i < n + 1, 0 ≤ rr i ∧ rr i ≤ r ∧ r ≤ rr (i + 1)
    rcases k with k|⟨i,a,b⟩
    --> k : rr n ≤ r
    · exact (le_total _ _).imp_right fun l => ⟨n,by omega,div_nonneg (sub_nonneg.2 (one_le_exp (by positivity))) (by norm_num),k,l⟩
    --> i : ℕ;  a : i < n;  b : 0 ≤ rr i ∧ rr i ≤ r ∧ r ≤ rr (i + 1)
    · exact .inr ⟨i,by omega,b⟩
lemma tl (c) {a R r : ℝ} (h : 0≤a) (k : 0≤R) (l : R≤r) : Numerics.tail c a R≤c*exp (-a*r^2) := by
  unfold Numerics.tail; split_ifs with e; /-> e : a = 0  ⊢ c ≤ c * rexp (-a * r ^ 2) -/ simp [e]
  --> e : ¬a = 0  ⊢ min c 0 * rexp (-a * R ^ 2) ≤ c * rexp (-a * r ^ 2)
  have : exp (-a*r^2)≤exp (-a*R^2) := by simp only [neg_mul]; /-> ⊢ rexp (-(a * r ^ 2)) ≤ rexp (-(a * R ^ 2)) -/ gcongr
  nlinarith [min_le_left c 0,min_le_right c 0,exp_pos (-a*r^2)]
variable (H : Facts)
include H
lemma gup {f} (h : f<2) : ∀ r>0, 1/r≤g0 f+gs f r+eps f/r^2 := by
  intro r p
  --> r : ℝ;  p : r > 0
  obtain ⟨e,g,a,b⟩ := (H.2.2.1) f h
  --> e : 0 ≤ eps f;  g : 0 ≤ g0 f;  a : 1 ≤ g0 f * RR
  --> b : ∀ i < nr, 1 ≤ rr i * (g0 f + gb f (rr i) (rr (i + 1))) + eps f / rr (i + 1)
  have s : 0≤gs f r := sum_nonneg fun t k => mul_nonneg ((H.2.1) f (by omega) t (mem_range.1 k)).1 (exp_pos _).le
  rw [div_le_iff₀ p,show (g0 f+gs f r+eps f/r^2)*r=r*(g0 f+gs f r)+eps f/r by field_simp]
  --> ⊢ 1 ≤ r * (g0 f + gs f r) + eps f / r
  rcases cov p.le with k|⟨i,u,v,w,z⟩
  --> k : RR ≤ r
  · nlinarith [div_nonneg e p.le]
  --> i : ℕ;  u : i < nr;  v : 0 ≤ rr i;  w : rr i ≤ r;  z : r ≤ rr (i + 1)
  · have := (gbl f v w z).1
    --> this : gb f (rr i) (rr (i + 1)) ≤ gs f r
    nlinarith [b i u,div_le_div_of_nonneg_left e p z]
lemma gtl {f r} (h : f<2) (k : RR≤r) : gs (f+2) r*r≤1/2 := by
  have p := ((H.2.2.2.1)).1.trans_le k
  --> p : 0 < r
  have : gs (f+2) r*r^2≤∑ t ∈ range (gn (f+2)), gc (f+2) t/gx (f+2) t := by
    rw [gs,sum_mul]; refine rl fun t l => ?_
    --> t : ℕ;  l : t < gn (f + 2)
    --> ⊢ gc (f + 2) t * rexp (-gx (f + 2) t * r ^ 2) * r ^ 2 ≤ gc (f + 2) t / gx (f + 2) t
    obtain ⟨a,b⟩ := (H.2.1) (f+2) (by omega) t l
    --> a : 0 ≤ gc (f + 2) t;  b : 0 < gx (f + 2) t
    rw [neg_mul,exp_neg]; field_simp; /-> ⊢ gc (f + 2) t * gx (f + 2) t * r ^ 2 ≤ gc (f + 2) t * rexp (gx (f + 2) t * r ^ 2) -/ nlinarith [add_one_le_exp (gx (f+2) t*r^2)]
  apply le_of_mul_le_mul_right _ p; /-> ⊢ gs (f + 2) r * r * r ≤ 1 / 2 * r -/ linarith [((H.2.2.2.1)).2 f h]
lemma glo {r} (p : 0<r) : gs 2 r≤1/r := by
  rw [le_div_iff₀ p]
  --> ⊢ gs 2 r * r ≤ 1
  rcases cov p.le with k|⟨i,u,v,w,z⟩
  --> k : RR ≤ r
  · linarith [gtl H two_pos k]
  --> i : ℕ;  u : i < nr;  v : 0 ≤ rr i;  w : rr i ≤ r;  z : r ≤ rr (i + 1)
  · have := (gbl 2 v w z).2; have l := (H.2.2.2.2.1) i u; /-> this : gs 2 r ≤ gb 2 (rr (i + 1)) (rr i);  l : rr (i + 1) * gb 2 (rr (i + 1)) (rr i) ≤ 1 -/ rcases le_total 0 (gs 2 r) with h|h <;> nlinarith
lemma grem {r} (p : 0≤r) : 0<exp (bgr*r^2)*gs 4 r ∧ (0<r → (exp (bgr*r^2)*gs 4 r)⁻¹+gs 3 r≤1/r) := by
  obtain ⟨b,c⟩ := (H.2.2.2.2.2.2.1)
  --> b : 0 < bgr;  c : 2 ≤ bgr * RR * ∑ t ∈ range (gn 4), tail (gc 4 t) (gx 4 t) RR
  rcases cov p with k|⟨i,u,v,w,z⟩
  --> k : RR ≤ r
  · have R := ((H.2.2.2.1)).1; have p := R.trans_le k
    --> R : 0 < RR;  p : 0 < r
    have a : 2≤bgr*RR*gs 4 r := c.trans (mul_le_mul_of_nonneg_left (rl fun t _ => tl _ (abs_nonneg _) R.le k) (by positivity))
    have g : 0<gs 4 r := (mul_pos_iff_of_pos_left (mul_pos b R)).1 (by linarith)
    have a : 2≤bgr*r*gs 4 r := a.trans (by gcongr)
    have : 2*r≤exp (bgr*r^2)*gs 4 r := by nlinarith [add_one_le_exp (bgr*r^2)]
    refine ⟨by positivity,fun _ => ?_⟩
    --> ⊢ (rexp (bgr * r ^ 2) * gs 4 r)⁻¹ + gs 3 r ≤ 1 / r
    linear_combination inv_anti₀ (by positivity) this+(le_div_iff₀ p).2 (gtl H one_lt_two k)
  --> i : ℕ;  u : i < nr;  v : 0 ≤ rr i;  w : rr i ≤ r;  z : r ≤ rr (i + 1)
  · obtain ⟨a,d⟩ := (H.2.2.2.2.2.1) i u
    --> a : 0 < gb 4 (rr i) (rr (i + 1))
    --> d : 1 / (rexp (bgr * rr i ^ 2) * gb 4 (rr i) (rr (i + 1))) + gb 3 (rr (i + 1)) (rr i) ≤ 1 / rr (i + 1)
    have g := (gbl 4 v w z).1; have g3 := (gbl 3 v w z).2; have := a.trans_le g
    --> g : gb 4 (rr i) (rr (i + 1)) ≤ gs 4 r;  g3 : gs 3 r ≤ gb 3 (rr (i + 1)) (rr i);  this : 0 < gs 4 r
    refine ⟨by positivity,fun p => le_trans ?_ (d.trans (by gcongr))⟩
    --> p : 0 < r  ⊢ … ≤ 1 / (rexp (bgr * rr i ^ 2) * gb 4 (rr i) (rr (i + 1))) + gb 3 (rr (i + 1)) (rr i)
    rw [one_div]; /-> ⊢ … ≤ …⁻¹ + gb 3 (rr (i + 1)) (rr i) -/ gcongr
lemma softm (X : Space) : ∑ A ∈ range 5, (1+eth*exp (gth*‖X-Nu A‖^2))⁻¹≤1 := by
  obtain ⟨g,e,h⟩ := (H.2.2.2.2.2.2.2.1)
  --> g : 0 ≤ gth;  e : 0 ≤ eth
  --> h : ∀ A < 5, 0 < sww A ∧ (∑ B ∈ range 5, if B = A then 0 else sww B * rexp (-gth * dn A B / 4)) ≤ eth * sww A
  let w (A) := sww A*exp (-gth/2*‖X-Nu A‖^2)
  have p : 0<∑ A ∈ range 5, w A := sum_pos (fun A k => mul_pos (h A (mem_range.1 k)).1 (exp_pos _)) (by simp)
  rw [← mul_le_mul_iff_left₀ p,one_mul,sum_mul]; refine rl fun A k => ?_
  --> A : ℕ;  k : A < 5  ⊢ (1 + eth * rexp (gth * ‖X - Nu A‖ ^ 2))⁻¹ * ∑ A ∈ range 5, w A ≤ w A
  rw [inv_mul_le_iff₀ (by positivity)]
  --> ⊢ ∑ A ∈ range 5, w A ≤ (1 + eth * rexp (gth * ‖X - Nu A‖ ^ 2)) * w A
  let z := exp (gth*‖X-Nu A‖^2)*exp (-gth/2*‖X-Nu A‖^2)
  refine (rl (g:=fun B => (if B=A then w B else 0)+(if B=A then 0 else sww B*exp (-gth*dn A B/4))*z) fun B l => ?_).trans ?_
  --> B : ℕ;  l : B < 5
  --> ⊢ w B ≤ (if B = A then w B else 0) + (if B = A then 0 else sww B * rexp (-gth * dn A B / 4)) * z
  · split_ifs; /-> h✝ : B = A  ⊢ w B ≤ w B + 0 * z -/ simp
    --> h✝ : ¬B = A  ⊢ w B ≤ 0 + sww B * rexp (-gth * dn A B / 4) * z
    simp only [w,z,zero_add,mul_assoc,← exp_add]; refine mul_le_mul_of_nonneg_left (exp_le_exp.2 ?_) (h B l).1.le
    --> ⊢ -gth / 2 * ‖X - Nu B‖ ^ 2 ≤ -gth * dn A B / 4 + (gth * ‖X - Nu A‖ ^ 2 + -gth / 2 * ‖X - Nu A‖ ^ 2)
    rw [show dn A B=‖Nu A-Nu B‖^2 from (ptn _ _).symm]
    --> ⊢ -gth / 2 * ‖X - Nu B‖ ^ 2 ≤ -gth * ‖Nu A - Nu B‖ ^ 2 / 4 + (gth * ‖X - Nu A‖ ^ 2 + -gth / 2 * ‖X - Nu A‖ ^ 2)
    have := mul_nonneg g (sq_nonneg ‖X-Nu A+(X-Nu B)‖); simp only [nsq,PiLp.sub_apply,PiLp.add_apply] at this ⊢; /-> this : 0 ≤ gth * ((X.ofLp 0 - (Nu A).ofLp 0 + (X.ofLp 0 - (Nu B).ofLp 0)) ^ 2 + (X.ofLp 1 - (Nu A).ofLp 1 + (X.ofLp 1 - (Nu B).ofLp 1)) ^ 2 + (X.ofLp 2 - (Nu A).ofLp 2 + (X.ofLp 2 - (Nu B).ofLp 2)) ^ 2)  ⊢ (long) -/ linarith
  --> ⊢ ∑ i ∈ range 5, ((if i = A then w i else 0) + (if i = A then 0 else sww i * rexp (-gth * dn A i / 4)) * z) ≤ …
  rw [sum_add_distrib,← sum_mul,sum_ite_eq',if_pos (mem_range.2 k)]
  --> ⊢ w A + (∑ i ∈ range 5, if i = A then 0 else sww i * rexp (-gth * dn A i / 4)) * z ≤ …
  have := mul_le_mul_of_nonneg_right (h A k).2 (show 0≤z by positivity); simp only [w,z] at this ⊢; /-> this : (∑ B ∈ range 5, if B = A then 0 else sww B * rexp (-gth * dn A B / 4)) * (rexp (gth * ‖X - Nu A‖ ^ 2) * rexp (-gth / 2 * ‖X - Nu A‖ ^ 2)) ≤ eth * sww A * (rexp (gth * ‖X - Nu A‖ ^ 2) * rexp (-gth / 2 * ‖X - Nu A‖ ^ 2))  ⊢ sww A * rexp (-gth / 2 * ‖X - Nu A‖ ^ 2) + … * (rexp (gth * ‖X - Nu A‖ ^ 2) * rexp (-gth / 2 * ‖X - Nu A‖ ^ 2)) ≤ … * (sww A * rexp (-gth / 2 * ‖X - Nu A‖ ^ 2)) -/ linarith
lemma Nue : nuclei=[(4,Nu 0),(3,Nu 1),(3,Nu 2),(3,Nu 3),(2,Nu 4)] := by
  have h := (H.1)
  --> h : nx 0 0 = 996 ∧ nx 0 1 = -1051 ∧ nx 1 0 = -3476 ∧ nx 1 1 = 1378 ∧ nx 2 0 = 5674 ∧ nx 2 1 = -747 ∧ nx 3 0 = -3208 ∧ nx 3 1 = -3951 ∧ nx 4 0 = -477 ∧ nx 4 1 = 7082 ∧ ∀ A < 5, nx A 2 = 0
  simp only [nuclei,List.cons.injEq,Prod.mk.injEq,true_and,and_true]
  --> ⊢ !₂[0.996, -1.051, 0] = Nu 0 ∧ !₂[-3.476, 1.378, 0] = Nu 1 ∧ !₂[5.674, -0.747, 0] = Nu 2 ∧ !₂[-3.208, -3.951, 0] = Nu 3 ∧ !₂[-0.477, 7.082, 0] = Nu 4
  refine ⟨?_,?_,?_,?_,?_⟩ <;> ext k <;> fin_cases k <;> simp [Nu,ps,pta,sc,h] <;> norm_num
lemma ennE : nuclearRepulsion nuclei=ENN := by
  have e (A B) : √(dn A B)=‖Nu A-Nu B‖ := by rw [show dn A B=‖Nu A-Nu B‖^2 from (ptn _ _).symm]; /-> ⊢ √(‖Nu A - Nu B‖ ^ 2) = ‖Nu A - Nu B‖ -/ simp
  simp [Nue H,nuclearRepulsion,ENN,e,sum_range_succ,Zn]; ring
def LE2 (i j : Fin 14) : Cf →L[ℝ] Space := (ContinuousLinearMap.proj i : Cf →L[ℝ] Space)-(ContinuousLinearMap.proj j : Cf →L[ℝ] Space)
lemma hEN {p} (h : Ts p) (i c) : Integrable (fun x => 1/‖x i-c‖*p x^2) ∧ ex p (fun x => 1/‖x i-c‖)≤ex p (fun x => g0 0+gs 0 ‖x i-c‖)+8*eps 0*∫ x, kn i p x :=
  hardy h i (ContinuousLinearMap.proj i) c (by simp) (G:=fun r => g0 0+gs 0 r) ((H.2.2.1) 0 two_pos).1 (by fun_prop) (gup H two_pos)
lemma hE2 {p} (h : Ts p) {i j} (n : j≠i) : Integrable (fun x => 1/‖x i-x j‖*p x^2) ∧ ex p (fun x => 1/‖x i-x j‖)≤ex p (fun x => g0 1+gs 1 ‖x i-x j‖)+8*eps 1*∫ x, kn i p x := by
  simpa [LE2] using hardy h i (LE2 i j) 0 (by simp [LE2,n]) (G:=fun r => g0 1+gs 1 r) ((H.2.2.1) 1 one_lt_two).1 (by fun_prop) (gup H one_lt_two)
omit H in
lemma exg {p} (h : Ts p) (c f) {r : Cf → ℝ} (k : Continuous r) : ex p (fun x => c+gs f (r x))=c*ip p p+ex p fun x => gs f (r x) :=
  ((((hip h.l h.l).mul c).add (h.x (V:=fun x => gs f (r x)) (by fun_prop))).c (fun x => by ring) rfl).e
lemma enE {p} (h : Ts p) : (molecule 14 7 nuclei).energy p=(∑ i, ∫ x, kn i p x)+1/2*S2 (fun i j => ex p fun x => 1/‖x i-x j‖)-∑ i, ∑ A ∈ range 5, Zn A*ex p (fun x => 1/‖x i-Nu A‖)+ENN*ip p p := by
  refine (((((HI.sum univ fun i _ => h.k i).add ((HI.sum univ fun i _ => HI.sum (univ.erase i) fun j n => hi (hE2 H h (ne_of_mem_erase n)).1).mul (1/2))).sub (HI.sum univ fun i _ => HI.rs 5 Zn fun A _ => hi (hEN H h i (Nu A)).1)).add ((hip h.l h.l).mul ENN)).c (fun x => ?_) rfl).e
  --> x : Cf
  --> ⊢ kinetic (molecule 14 7 nuclei).mass p x + (molecule 14 7 nuclei).potential x * p x ^ 2 = ∑ i, kn i p x + 1 / 2 * ∑ i, ∑ i_1 ∈ univ.erase i, 1 / ‖x i - x i_1‖ * p x ^ 2 - ∑ i, ∑ i_1 ∈ range 5, Zn i_1 * (1 / ‖x i - Nu i_1‖ * p x ^ 2) + ENN * (p x * p x)
  have a : kinetic (fun _ => 1) p x=∑ i, kn i p x := by simp only [kinetic,kn,Dn,ee,mul_sum]; /-> ⊢ ∑ x_1, ∑ x_2, (fderiv ℝ p x) (Pi.single x_1 (EuclideanSpace.single x_2 1)) ^ 2 / (2 * 1) = ∑ i, ∑ i_1, 1 / 2 * ((fderiv ℝ p x) (Pi.single i (EuclideanSpace.single i_1 1)) * (fderiv ℝ p x) (Pi.single i (EuclideanSpace.single i_1 1))) -/ sr
  --> a : kinetic (fun x => 1) p x = ∑ i, kn i p x
  have b : S2 (fun i j => 1/‖x i-x j‖)=∑ i, ∑ j ∈ Iio i, 1/‖x i-x j‖+∑ i, ∑ j ∈ Iio i, 1/‖x i-x j‖ := by
    nth_rw 1 [sum_comm' (t':=univ) (s':=Ioi) (by simp)]
    --> ⊢ (S2 fun i j => 1 / ‖x i - x j‖) = ∑ y, ∑ x_1 > y, 1 / ‖x x_1 - x y‖ + ∑ i, ∑ j < i, 1 / ‖x i - x j‖
    rw [← sum_add_distrib]; refine sum_congr rfl fun i _ => ?_
    --> i : Fin 14;  x✝ : i ∈ univ
    --> ⊢ ∑ j ∈ univ.erase i, (fun i j => 1 / ‖x i - x j‖) i j = ∑ x_1 > i, 1 / ‖x x_1 - x i‖ + ∑ j < i, 1 / ‖x i - x j‖
    rw [← compl_singleton,← Ioi_disjUnion_Iio,sum_disjUnion]; /-> ⊢ ∑ x_1 > i, (fun i j => 1 / ‖x i - x j‖) i x_1 + ∑ x_1 < i, (fun i j => 1 / ‖x i - x j‖) i x_1 = … -/ simp only [norm_sub_rev]
  have c (i) : (nuclei.map fun n => n.1/‖x i-n.2‖).sum=∑ A ∈ range 5, Zn A*(1/‖x i-Nu A‖) := by simp [Nue H,sum_range_succ,Zn]; /-> ⊢ 4 / ‖x i - Nu 0‖ + (3 / ‖x i - Nu 1‖ + (3 / ‖x i - Nu 2‖ + (3 / ‖x i - Nu 3‖ + 2 / ‖x i - Nu 4‖))) = 4 * ‖x i - Nu 0‖⁻¹ + 3 * ‖x i - Nu 1‖⁻¹ + 3 * ‖x i - Nu 2‖⁻¹ + 3 * ‖x i - Nu 3‖⁻¹ + 2 * ‖x i - Nu 4‖⁻¹ -/ ring
  simp only [molecule,a,ennE H,coulomb,c,sum_sub_distrib,← mul_assoc (Zn _),← sum_mul,S2] at b ⊢
  --> b : ∑ x_1, ∑ x_2 ∈ univ.erase x_1, 1 / ‖x x_1 - x x_2‖ = …
  --> ⊢ ∑ i, kn i p x + (∑ x_1, ∑ j < x_1, 1 / ‖x x_1 - x j‖ - ∑ x_1, ∑ A ∈ range 5, Zn A * (1 / ‖x x_1 - Nu A‖) + ENN) * p x ^ 2 = ∑ i, kn i p x + 1 / 2 * ((∑ i, ∑ i_1 ∈ univ.erase i, 1 / ‖x i - x i_1‖) * p x ^ 2) - (∑ i, ∑ i_1 ∈ range 5, Zn i_1 * (1 / ‖x i - Nu i_1‖)) * p x ^ 2 + ENN * (p x * p x)
  rw [b]; /-> ⊢ … = ∑ i, kn i p x + 1 / 2 * ((∑ i, ∑ j < i, 1 / ‖x i - x j‖ + ∑ i, ∑ j < i, 1 / ‖x i - x j‖) * p x ^ 2) - … + ENN * (p x * p x) -/ ring
omit H
lemma Zn0 (A) : 0≤Zn A := by unfold Zn; /-> ⊢ 0 ≤ ↑(if A = 0 then 4 else if A = 4 then 2 else 3) -/ positivity
end
section
open Numerics
def Vm := lc nV vc fun t => ga (va t) (ps (vx t))
lemma bVm : Bd Vm := bdlc fun _ _ => bdga (abs_nonneg _) _
def Bf (w : ℕ) := lc nB (bc w) fun t => ga (ba t) (pt (bx t))
lemma ba0 (t) : 0≤ba t := by unfold ba; split_ifs; exact abs_nonneg _; /-> h✝ : ¬t < nV  ⊢ 0 ≤ la (t - nV) -/ exact (pv _).le
def inb (l i : ℕ) (x : ℝ) := edge l i≤x ∧ x≤edge l (i+1)
lemma inbs {l i x} (h : inb l i x) : ∃ a<2, inb (l+1) (2*i+a) x := by
  rcases le_total x (edge (l+1) (2*i+1)) with k|k
  --> k : x ≤ edge (l + 1) (2 * i + 1)
  · exact ⟨0,by simp,le_of_eq_of_le (by simp [edge]; ring) h.1,k⟩
  --> k : edge (l + 1) (2 * i + 1) ≤ x
  · exact ⟨1,by simp,k,h.2.trans_eq (by simp [edge]; /-> ⊢ (↑i + 1) * 92 / 2 ^ l = (2 * ↑i + 1 + 1) * 92 / 2 ^ (l + 1) -/ ring)⟩
lemma inbe {x : ℝ} (h : |x|≤46) (l) : ∃ i<2^l, inb l i x := by
  induction l with
  --> ⊢ ∃ i < 2 ^ 0, inb 0 i x
  | zero => exact ⟨0,by simp,by norm_num [inb,edge]; /-> ⊢ -46 ≤ x ∧ x ≤ 46 -/ exact abs_le.1 h⟩
  --> k : ∃ i < 2 ^ l, inb l i x  ⊢ ∃ i < 2 ^ (l + 1), inb (l + 1) i x
  | succ l k => obtain ⟨i,a,b⟩ := k; obtain ⟨c,d,e⟩ := inbs b; /-> i : ℕ;  a : i < 2 ^ l;  b : inb l i x;  c : ℕ;  d : c < 2;  e : inb (l + 1) (2 * i + c) x -/ exact ⟨_,by omega,e⟩
lemma b1l {l i x} (h : inb l i x) (k t) : b1 k l i 1 t≤g1 (ba t) (bx t k) x ∧ g1 (ba t) (bx t k) x≤b1 k l i 0 t := by
  unfold inb at h
  --> h : edge l i ≤ x ∧ x ≤ edge l (i + 1)
  constructor <;> refine exp_le_exp.2 (mul_le_mul_of_nonpos_left (sq_le_sq.2 ?_) (neg_nonpos.2 (ba0 t))) <;> grind
lemma okl (w) (p : Space) (d) : ∀ l x y z, ok w d l x y z≠0 → inb l x (p 0) → inb l y (p 1) → inb l z (p 2) → thr w≤Bf w p := by
  induction d with
  --> ⊢ ∀ (l x y z : ℕ), ok w 0 l x y z ≠ 0 → …
  | zero => intro l x y z h; rw [ok] at h; /-> l x y z : ℕ;  h : (if 0 = 0 then 0 else if thr w ≤ cell w l x y z then 1 else ∏ a ∈ range 2, ∏ b ∈ range 2, ∏ c ∈ range 2, ok w (0 - 1) (l + 1) (2 * x + a) (2 * y + b) (2 * z + c)) ≠ 0 -/ simp at h
  | succ d I =>
    --> I : ∀ (l x y z : ℕ), ok w d l x y z ≠ 0 → inb l x (p.ofLp 0) → inb l y (p.ofLp 1) → inb l z (p.ofLp 2) → thr w ≤ Bf w p
    --> ⊢ ∀ (l x y z : ℕ), ok w (d + 1) l x y z ≠ 0 → …
    intro l x y z h a b c
    --> l x y z : ℕ;  h : ok w (d + 1) l x y z ≠ 0;  a : inb l x (p.ofLp 0);  b : inb l y (p.ofLp 1)
    --> c : inb l z (p.ofLp 2)
    rw [ok,if_neg (by simp)] at h; split_ifs at h with e
    --> e : thr w ≤ cell w l x y z;  h : 1 ≠ 0
    · have : cell w l x y z=∑ t ∈ range nB, if far w t (x*1024/2^l) (y*1024/2^l) (z*1024/2^l)=1 then 0 else bc w t*(b1 0 l x (bs w t) t*b1 1 l y (bs w t) t*b1 2 l z (bs w t) t) := by
        simp only [cell]; split_ifs with k <;> simp [BT,k]
      refine (e.trans_eq this).trans (rl fun t _ => ?_)
      --> t : ℕ;  x✝ : t < nB
      --> ⊢ (if far w t (x * 1024 / 2 ^ l) (y * 1024 / 2 ^ l) (z * 1024 / 2 ^ l) = 1 then 0 else bc w t * (b1 0 l x (bs w t) t * b1 1 l y (bs w t) t * b1 2 l z (bs w t) t)) ≤ bc w t * (fun t => ga (ba t) (pt (bx t))) t p
      split_ifs with q
      --> q : far w t (x * 1024 / 2 ^ l) (y * 1024 / 2 ^ l) (z * 1024 / 2 ^ l) = 1
      --> ⊢ 0 ≤ bc w t * (fun t => ga (ba t) (pt (bx t))) t p
      · exact mul_nonneg (by by_contra n; simp [far,bs,n] at q) (exp_pos _).le
      --> q : ¬far w t (x * 1024 / 2 ^ l) (y * 1024 / 2 ^ l) (z * 1024 / 2 ^ l) = 1
      --> ⊢ bc w t * (b1 0 l x (bs w t) t * b1 1 l y (bs w t) t * b1 2 l z (bs w t) t) ≤ bc w t * (fun t => ga (ba t) (pt (bx t))) t p
      obtain ⟨a1,a2⟩ := b1l a 0 t; obtain ⟨b1',b2⟩ := b1l b 1 t; obtain ⟨c1,c2⟩ := b1l c 2 t
      --> a1 : b1 0 l x 1 t ≤ g1 (ba t) (bx t 0) (p.ofLp 0);  a2 : g1 (ba t) (bx t 0) (p.ofLp 0) ≤ b1 0 l x 0 t
      --> b1' : b1 1 l y 1 t ≤ g1 (ba t) (bx t 1) (p.ofLp 1);  b2 : g1 (ba t) (bx t 1) (p.ofLp 1) ≤ b1 1 l y 0 t
      --> c1 : b1 2 l z 1 t ≤ g1 (ba t) (bx t 2) (p.ofLp 2);  c2 : g1 (ba t) (bx t 2) (p.ofLp 2) ≤ b1 2 l z 0 t
      simp only [gat,Fin.prod_univ_three,bs]; split_ifs with k
      --> k : 0 ≤ bc w t
      --> ⊢ bc w t * (b1 0 l x 1 t * b1 1 l y 1 t * b1 2 l z 1 t) ≤ bc w t * (g1 (ba t) ((pt (bx t)).ofLp 0) (p.ofLp 0) * g1 (ba t) ((pt (bx t)).ofLp 1) (p.ofLp 1) * g1 (ba t) ((pt (bx t)).ofLp 2) (p.ofLp 2))
      · exact mul_le_mul_of_nonneg_left (mul_le_mul (mul_le_mul a1 b1' (exp_pos _).le (exp_pos _).le) c1 (exp_pos _).le (mul_pos (exp_pos _) (exp_pos _)).le) k
      --> k : ¬0 ≤ bc w t
      --> ⊢ bc w t * (b1 0 l x 0 t * b1 1 l y 0 t * b1 2 l z 0 t) ≤ bc w t * (g1 (ba t) ((pt (bx t)).ofLp 0) (p.ofLp 0) * g1 (ba t) ((pt (bx t)).ofLp 1) (p.ofLp 1) * g1 (ba t) ((pt (bx t)).ofLp 2) (p.ofLp 2))
      · exact mul_le_mul_of_nonpos_left (mul_le_mul (mul_le_mul a2 b2 (exp_pos _).le (exp_pos _).le) c2 (exp_pos _).le (mul_pos (exp_pos _) (exp_pos _)).le) (not_le.1 k).le
    --> e : ¬thr w ≤ cell w l x y z
    --> h : ∏ a ∈ range 2, ∏ b ∈ range 2, ∏ c ∈ range 2, ok w (d + 1 - 1) (l + 1) (2 * x + a) (2 * y + b) (2 * z + c) ≠ 0
    obtain ⟨i,u,a⟩ := inbs a; obtain ⟨j,v,b⟩ := inbs b; obtain ⟨k,s,c⟩ := inbs c
    --> i : ℕ;  u : i < 2;  a : inb (l + 1) (2 * x + i) (p.ofLp 0);  j : ℕ;  v : j < 2
    --> b : inb (l + 1) (2 * y + j) (p.ofLp 1);  k : ℕ;  s : k < 2;  c : inb (l + 1) (2 * z + k) (p.ofLp 2)
    simp only [prod_ne_zero_iff,mem_range] at h
    --> h : ∀ a < 2, ∀ a_2 < 2, ∀ a_4 < 2, ok w (d + 1 - 1) (l + 1) (2 * x + a) (2 * y + a_2) (2 * z + a_4) ≠ 0
    exact I _ _ _ _ (h i u j v k s) a b c
def gl (t : ℕ) := ga (la t) (ps (lax t))
def Ff (k : ℕ) := lc Mp (FC k) (ch 0)
lemma Fh (k) : H1 (Ff k) := h1lc fun i _ => (lap i).h
def hh (i : ℕ) (x : Space) := ta i*Dh i x+lu i*(Vm x*ch 0 i x)
lemma lch (i) : L2 (ch 0 i) := (lap i).h.l
lemma lhh (i) : L2 (hh i) := ((lap i).l.const_mul _).add ((bdl bVm (lch i)).const_mul _)
lemma T1e (k d a b t) : T1 k d a b t=JJ k d a 0 b (va t) (sc (vx t k)) := by unfold T1 T1a T1b T1y T1z T1d; /-> ⊢ (if d = 0 then if k = 2 then JJ 2 0 a 0 b (va t) (sc (vx t 2)) else JJ k 0 a 0 b (va t) (sc (vx t k)) else if d = 1 then if k = 2 then JJ 2 1 a 0 b (va t) (sc (vx t 2)) else JJ k 1 a 0 b (va t) (sc (vx t k)) else JJ k d a 0 b (va t) (sc (vx t k))) = JJ k d a 0 b (va t) (sc (vx t k)) -/ split_ifs <;> simp_all
lemma hG1 (d i j) : HI (fun x => ch d i x*(Vm x*ch 0 j x)) (G1 d i j) :=
  (HI.rs nV vc fun t _ => hch d i 0 j (c:=va t) (abs_nonneg _) (vx t)).c (fun x => by simp only [Vm,lc,sum_mul,mul_sum]; sr) (by simp only [G1,T1e,p3,kd0])
lemma hDV (i j) : HI (fun x => Dh i x*(Vm x*ch 0 j x)) (DV i j) := (HI.sum _ fun d _ => hG1 (d+1) i j).c (fun _ => sum_mul ..) rfl
lemma hHS (i j) : ip (hh i) (ch 0 j)=HS i j := ((((hDS i j).mul (ta i)).add ((hG1 0 j i).mul (lu i))).c (fun x => by unfold hh; ring) (by simp [HS,lu])).e
lemma fze (k j) (x : ℝ) : (if fz k j=0 then 0 else FC k j*x)=FC k j*x := by by_cases h : FC k j=0 <;> simp [fz,h]
lemma hFS (k j) : ip (Ff k) (ch 0 j)=FS k j := by rw [Ff,iplc (fun i _ => lch i) (lch j)]; /-> ⊢ ∑ i ∈ range Mp, FC k i * ip (ch 0 i) (ch 0 j) = FS k j -/ simp only [FS,fze,ip,(hG0 ..).e]
lemma hFF (k l) : ip (Ff k) (Ff l)=FF k l := (iprc (fun i _ => lch i) (Fh k).l).trans (by simp only [FF,fze,hFS])
lemma hFH (k i) : ip (Ff k) (hh i)=FH k i := by rw [ipc]; /-> ⊢ ip (hh i) (Ff k) = FH k i -/ exact (iprc (fun i _ => lch i) (lhh i)).trans (by simp only [FH,fze,hHS])
variable (H : Facts)
include H
lemma grid {w} (h : w<2) (p) : thr w≤Bf w p := by
  by_cases e : ∀ k, |p k|≤46
  --> e : ∀ (k : Fin 3), |p.ofLp k| ≤ 46
  · obtain ⟨x,u,a⟩ := inbe (e 0) 5; obtain ⟨y,v,b⟩ := inbe (e 1) 5; obtain ⟨z,s,c⟩ := inbe (e 2) 5
    --> x : ℕ;  u : x < 2 ^ 5;  a : inb 5 x (p.ofLp 0);  y : ℕ;  v : y < 2 ^ 5;  b : inb 5 y (p.ofLp 1)
    --> z : ℕ;  s : z < 2 ^ 5;  c : inb 5 z (p.ofLp 2)
    refine okl w p 40 _ _ _ _ (show ok0 w (x+32*y+1024*z)≠0 by simpa only [Nat.mod_add_div] using (H.2.2.2.2.2.2.2.2.2.2.1) ((x+32*y+1024*z)%512) (by omega) ((x+32*y+1024*z)/512) (by omega) w h) ?_ ?_ ?_
    --> ⊢ inb 5 ((x + 32 * y + 1024 * z) % 32) (p.ofLp 0)
    · rwa [show (x+32*y+1024*z)%32=x by omega]
    --> ⊢ inb 5 ((x + 32 * y + 1024 * z) / 32 % 32) (p.ofLp 1)
    · rwa [show (x+32*y+1024*z)/32%32=y by omega]
    --> ⊢ inb 5 ((x + 32 * y + 1024 * z) / 1024) (p.ofLp 2)
    · rwa [show (x+32*y+1024*z)/1024=z by omega]
  --> e : ¬∀ (k : Fin 3), |p.ofLp k| ≤ 46
  push Not at e; obtain ⟨k,e⟩ := e
  --> k : Fin 3;  e : 46 < |p.ofLp k|
  refine (((H.2.2.2.2.2.2.2.2.2.1)).2 w h k k.2).trans (rl fun t l => tl _ (ba0 t) (by linarith [((H.2.2.2.2.2.2.2.2.2.1)).1 t l k k.2]) ?_)
  --> t : ℕ;  l : t < nB  ⊢ 46 - |bx t ↑k| ≤ ‖p - pt (bx t)‖
  have : |p k-bx t k|≤_ := PiLp.norm_apply_le (p-pt (bx t)) k
  --> this : |p.ofLp k - bx t ↑k| ≤ ‖p - pt (bx t)‖
  linarith [abs_sub_abs_le_abs_sub (p k) (bx t k)]
lemma apr {r} (h : H1 r) : delta*ip r r≤(tau-eta)*Ki r r+ip (fun x => Vm x*r x) r+∑ t ∈ range nl, lac t/√(π/la t)^3*ip (Ff t) r^2 := by
  have f := ((H.2.2.2.2.2.2.2.2.2.2.2.1)).2.2.2.2.2
  --> f : ∀ t < nl, 0 ≤ lac t ∧ gid t < Mp ∧ ∀ k < 3, fa k (ix k (gid t)) = la t ∧ fc k (ix k (gid t)) = lax t k ∧ fnn k (ix k (gid t)) = 0
  have b (t) : Bd (gl t) := bdga (pv _).le _
  have e (w x) : Bf w x=(if w=0 then Vm x else 0)+∑ t ∈ range nl, lac t*(if w=0 then 1 else -(π^2/(8*la t)))*gl t x := by
    rw [Bf,lc,nB,sum_range_add]; congr 1
    --> ⊢ ∑ x_1 ∈ range nV, bc w x_1 * ga (ba x_1) (pt (bx x_1)) x = if w = 0 then Vm x else 0
    · rw [rc (g:=fun t => if w=0 then vc t*ga (va t) (ps (vx t)) x else 0) fun t k => by unfold bx; simp [bc,ba,k,ps]]; /-> ⊢ (∑ i ∈ range nV, if w = 0 then vc i * ga (va i) (ps (vx i)) x else 0) = if w = 0 then Vm x else 0 -/ simp [Vm,lc]
    --> ⊢ ∑ x_1 ∈ range nl, bc w (nV + x_1) * ga (ba (nV + x_1)) (pt (bx (nV + x_1))) x = …
    · unfold bx; /-> ⊢ ∑ x_1 ∈ range nl, bc w (nV + x_1) * ga (ba (nV + x_1)) (pt fun k => if nV + x_1 < nV then sc (vx (nV + x_1) k) else sc (lax (nV + x_1 - nV) k)) x = … -/ simp [bc,ba,gl,ps,PI]
  have A := ((hip h.l h.l).mul delta).le ((hip (bdl bVm h.l) h.l).add (HI.rs nl lac fun t _ => hip (bdl (b t) h.l) h.l)) fun x => by
    --> x : Space  ⊢ delta * (r x * r x) ≤ Vm x * r x * r x + ∑ i ∈ range nl, lac i * (gl i x * r x * r x)
    have := grid H two_pos x; simp [e,thr] at this; simp only [← mul_assoc,← sum_mul]; /-> this : delta ≤ Vm x + ∑ x_1 ∈ range nl, lac x_1 * gl x_1 x  ⊢ delta * r x * r x ≤ Vm x * r x * r x + (∑ i ∈ range nl, lac i * gl i x) * r x * r x -/ linear_combination r x^2*this
  --> A : delta * ip r r ≤ ip (fun x => Vm x * r x) r + ∑ i ∈ range nl, lac i * ip (fun x => gl i x * r x) r
  have B := (HI.rs nl (fun t => lac t*(π^2/(8*la t))) fun t _ => hgr (b t) h).le ((hKi h h).mul (tau-eta)) fun x => by
    --> x : Space
    --> ⊢ ∑ i ∈ range nl, lac i * (π ^ 2 / (8 * la i)) * (gl i x * gr r r x) ≤ (tau - eta) * gr r r x
    have := grid H one_lt_two x; simp [e,thr] at this; simp only [← mul_assoc,← sum_mul]
    --> this : ∑ x_1 ∈ range nl, lac x_1 * (π ^ 2 / (8 * la x_1)) * gl x_1 x + eta ≤ tau
    --> ⊢ (∑ i ∈ range nl, lac i * (π ^ 2 / (8 * la i)) * gl i x) * gr r r x ≤ (tau - eta) * gr r r x
    exact mul_le_mul_of_nonneg_right (by linarith) (by simp only [gr,← sq]; /-> ⊢ 0 ≤ 1 / 2 * ∑ x_1, pd x_1 r x ^ 2 -/ positivity)
  --> B : ∑ i ∈ range nl, lac i * (π ^ 2 / (8 * la i)) * ∫ (x : Space), gl i x * gr r r x ≤ (tau - eta) * Ki r r
  have C := rl (n:=nl) (f:=fun t => lac t*ip (fun x => gl t x*r x) r) (g:=fun t => lac t/√(π/la t)^3*ip (Ff t) r^2+lac t*(π^2/(8*la t))*∫ x, gl t x*gr r r x) fun t k => by
    --> t : ℕ;  k : t < nl
    --> ⊢ lac t * ip (fun x => gl t x * r x) r ≤ … + lac t * (π ^ 2 / (8 * la t)) * ∫ (x : Space), gl t x * gr r r x
    have : Ff t=gl t := by funext x; unfold Ff FC; /-> x : Space  ⊢ lc Mp (fun j => if t < nl then ↑(if gid t = j then 1 else 0) else if fk t = 0 then Fu (fA t) (fp t) j else if fk t = 1 then Fx (fA t) (fp t) j else FD (fp t) j) (ch 0) x = gl t x -/ simp [k,lc,(f t k).2.1,chg (f t k).2.2,gl]
    rw [this]; unfold gl; /-> ⊢ lac t * ip (fun x => ga (la t) (ps (lax t)) x * r x) r ≤ lac t / √(π / la t) ^ 3 * ip (ga (la t) (ps (lax t))) r ^ 2 + lac t * (π ^ 2 / (8 * la t)) * ∫ (x : Space), ga (la t) (ps (lax t)) x * gr r r x -/ linear_combination mul_le_mul_of_nonneg_left (poinc (a:=la t) (pv _) (ps (lax t)) h) (f t k).1
  --> C : ∑ i ∈ range nl, lac i * ip (fun x => gl i x * r x) r ≤ ∑ i ∈ range nl, (lac i / √(π / la i) ^ 3 * ip (Ff i) r ^ 2 + lac i * (π ^ 2 / (8 * la i)) * ∫ (x : Space), gl i x * gr r r x)
  rw [sum_add_distrib] at C; /-> C : … ≤ ∑ x ∈ range nl, lac x / √(π / la x) ^ 3 * ip (Ff x) r ^ 2 + ∑ x ∈ range nl, lac x * (π ^ 2 / (8 * la x)) * ∫ (x_1 : Space), gl x x_1 * gr r r x_1 -/ linarith
lemma hVV0 {i j} (a : i<Mu) (l : j≤ i) : HI (fun x => Vm x*ch 0 i x*(Vm x*ch 0 j x)) (VV i j) := by
  have T (u) (k : Fin 3) : HI (fun x => q1 k 0 (ix k i) x*q1 k 0 (ix k j) x*g1 (wa u) (wx u k) x) (T2 (pid k (ix k i) (ix k j)) u) := by
    simp only [T2,T2t,ite_self,T2d,q10,((H.2.2.2.2.2.2.2.2.2.2.2.2.2.2.2.2.2.2.2.2.2.1)).1 k k.2 _ (((H.2.2.2.2.2.2.2.2.2.2.2.2.2.2.2.2.2.2.2.2.2.1)).2 k k.2 i a) _ (((H.2.2.2.2.2.2.2.2.2.2.2.2.2.2.2.2.2.2.2.2.2.1)).2 k k.2 j (by omega))]
    refine (hIn (fa _ _) _ _ (fa _ _) _ _ (wa u) _ (add_pos_of_pos_of_nonneg (add_pos (pv _) (pv _)) (add_nonneg (abs_nonneg _) (abs_nonneg _)))).c (fun x => ?_) rfl
    --> x : ℝ  ⊢ (long)
    rcases le_total (ix k i) (ix k j) with h|h <;> simp [h,mul_comm]
  refine (HI.sum (range nV) fun t _ => HI.rs (t+1) (fun s => wc (uid t s)) fun s _ => HI.tp (T (uid t s))).c (fun x => ?_) (by simp [VV,l,T2,T2t,Fin.prod_univ_three])
  --> x : Space
  --> ⊢ Vm x * ch 0 i x * (Vm x * ch 0 j x) = ∑ i_1 ∈ range nV, ∑ i_2 ∈ range (i_1 + 1), wc (uid i_1 i_2) * ∏ i_3, q1 (↑i_3) 0 (ix (↑i_3) i) (x.ofLp i_3) * q1 (↑i_3) 0 (ix (↑i_3) j) (x.ofLp i_3) * g1 (wa (uid i_1 i_2)) (wx (uid i_1 i_2) ↑i_3) (x.ofLp i_3)
  rw [mul_mul_mul_comm,Vm,lc,sum_mul_sum,foldT _ _ fun _ _ => mul_comm _ _]; simp only [sum_mul]
  --> ⊢ ∑ x_1 ∈ range nV, ∑ i_1 ∈ range (x_1 + 1), wt x_1 i_1 * (vc x_1 * ga (va x_1) (ps (vx x_1)) x * (vc i_1 * ga (va i_1) (ps (vx i_1)) x)) * (ch 0 i x * ch 0 j x) = ∑ x_1 ∈ range nV, ∑ x_2 ∈ range (x_1 + 1), wc (uid x_1 x_2) * ∏ x_3, q1 (↑x_3) 0 (ix (↑x_3) i) (x.ofLp x_3) * q1 (↑x_3) 0 (ix (↑x_3) j) (x.ofLp x_3) * g1 (wa (uid x_1 x_2)) (wx (uid x_1 x_2) ↑x_3) (x.ofLp x_3)
  refine rc fun t u => rc fun s v => ?_
  --> t : ℕ;  u : t < nV;  s : ℕ;  v : s < t + 1
  --> ⊢ wt t s * (vc t * ga (va t) (ps (vx t)) x * (vc s * ga (va s) (ps (vx s)) x)) * (ch 0 i x * ch 0 j x) = wc (uid t s) * ∏ x_1, q1 (↑x_1) 0 (ix (↑x_1) i) (x.ofLp x_1) * q1 (↑x_1) 0 (ix (↑x_1) j) (x.ofLp x_1) * g1 (wa (uid t s)) (wx (uid t s) ↑x_1) (x.ofLp x_1)
  have G {a b : ℝ} (h : 0≤a) (k : 0≤b) (A B : ℕ → ℝ) : ga a (pt A) x*ga b (pt B) x=exp (-(a*b/posv (a+b))*∑ k ∈ range 3, (A k-B k)^2)*∏ k : Fin 3, g1 (a+b) ((a*A k+b*B k)/posv (a+b)) (x k) := by
    unfold posv; split_ifs with e
    --> e : 0 < a + b
    --> ⊢ ga a (pt A) x * ga b (pt B) x = rexp (-(a * b / (a + b)) * ∑ k ∈ range 3, (A k - B k) ^ 2) * ∏ x_1, g1 (a + b) ((a * A ↑x_1 + b * B ↑x_1) / (a + b)) (x.ofLp x_1)
    · rw [gamul e,ga,norm_sub_rev,ptn,gat]; /-> ⊢ … * ∏ k, g1 (a + b) (((a + b)⁻¹ • (a • pt A + b • pt B)).ofLp k) (x.ofLp k) = rexp (-(a * b / (a + b)) * ∑ k ∈ range 3, (A k - B k) ^ 2) * … -/ simp [pta,div_eq_inv_mul,mul_add]
    --> e : ¬0 < a + b
    --> ⊢ ga a (pt A) x * ga b (pt B) x = rexp (-(a * b / 1) * ∑ k ∈ range 3, (A k - B k) ^ 2) * ∏ x_1, g1 (a + b) ((a * A ↑x_1 + b * B ↑x_1) / 1) (x.ofLp x_1)
    · obtain ⟨rfl,rfl⟩ : a=0 ∧ b=0 := by constructor <;> linarith
      --> ⊢ ga 0 (pt A) x * ga 0 (pt B) x = rexp (-(0 * 0 / 1) * ∑ k ∈ range 3, (A k - B k) ^ 2) * ∏ x_1, g1 (0 + 0) ((0 * A ↑x_1 + 0 * B ↑x_1) / 1) (x.ofLp x_1)
      simp [ga,g1]
  rw [mul_mul_mul_comm (vc t),ps,ps,G (a:=va t) (b:=va s) (abs_nonneg _) (abs_nonneg _)]
  --> ⊢ wt t s * (vc t * vc s * (rexp (-(va t * va s / posv (va t + va s)) * ∑ k ∈ range 3, (sc (vx t k) - sc (vx s k)) ^ 2) * ∏ k, g1 (va t + va s) ((va t * sc (vx t ↑k) + va s * sc (vx s ↑k)) / posv (va t + va s)) (x.ofLp k))) * (ch 0 i x * ch 0 j x) = …
  simp only [wc,wx,wa,(H.2.2.2.2.2.2.2.2.2.2.2.2.2.2.2.2.2.2.2.2.1) t u s v,ch,tp,kd0,prod_mul_distrib]; ring
lemma hHH (i j) : ip (hh i) (hh j)=HH i j := by
  have D : HI (fun x => Dh i x*Dh j x) (DD i j) := (HI.sum _ fun d _ => HI.sum _ fun e _ => hG0 (d+1) i (e+1) j).c (fun _ => sum_mul_sum ..) rfl
  refine (((((D.mul (ta i*ta j)).add ((hDV i j).mul (ta i*lu j))).add ((hDV j i).mul (ta j*lu i))).add ((hip (bdl bVm (lch i)) (bdl bVm (lch j))).mul (lu i*lu j))).c (fun x => by unfold hh; ring) ?_).e
  --> ⊢ HH i j = ta i * ta j * DD i j + ta i * lu j * DV i j + ta j * lu i * DV j i + lu i * lu j * ip (fun x => Vm x * ch 0 i x) fun x => Vm x * ch 0 j x
  by_cases a : i<Mu <;> by_cases b : j<Mu <;> simp [HH,lu,a,b,add_assoc]
  --> a : i < Mu;  b : j < Mu
  --> ⊢ VV (max i j) (min i j) = ip (fun x => Vm x * ch 0 i x) fun x => Vm x * ch 0 j x
  rcases le_total i j with h|h
  --> h : i ≤ j
  · rw [ipc,ip,(hVV0 H b h).e]; /-> ⊢ VV (max i j) (min i j) = VV j i -/ simp [h]
  --> h : j ≤ i
  · rw [ip,(hVV0 H a h).e]; /-> ⊢ VV (max i j) (min i j) = VV i j -/ simp [h]
lemma one {p} (h : H1 p) : 0≤tau*Ki p p+ip (fun x => Vm x*p x) p+qf nF AM fun k => ip (Ff k) p := by
  obtain ⟨e0,d0,-,n1,n2,-⟩ := (H.2.2.2.2.2.2.2.2.2.2.2.1)
  --> e0 : 0 < eta;  d0 : 0 < delta;  n1 : nl ≤ nF;  n2 : Mu ≤ MM
  let b (k) := ip (Ff k) p
  let mv (f : ℕ → ℝ) := ∑ l ∈ range nF, f l*b l
  let x (j) := mv (XX · j)
  let z (j) := mv (ZZ · j)
  have ms (n) (c : ℕ → ℝ) (f : ℕ → ℕ → ℝ) : mv (fun l => ∑ j ∈ range n, c j*f l j)=∑ j ∈ range n, c j*mv (f · j) := by simp only [mv,sum_mul,mul_sum,mul_assoc]; /-> ⊢ ∑ x ∈ range nF, ∑ x_1 ∈ range n, c x_1 * (f x x_1 * b x) = ∑ x ∈ range n, ∑ i ∈ range nF, c x * (f i x * b i) -/ exact sum_comm
  have m1 (f g : ℕ → ℝ) : mv (fun l => f l-g l)=mv f-mv g := by simp only [mv,sub_mul,sum_sub_distrib]
  have m2 (f g : ℕ → ℝ) : mv (fun l => f l+g l)=mv f+mv g := by simp only [mv,add_mul,sum_add_distrib]
  have m3 (c) (f : ℕ → ℝ) : mv (fun l => c*f l)=c*mv f := by simp only [mv,mul_assoc,mul_sum]
  have q (n) (P R : ℕ → ℕ → ℝ) : qf nF (fun k l => ∑ j ∈ range n, P k j*R j l) b=∑ j ∈ range n, mv (P · j)*mv (R j) := by
    simp only [mv,sum_mul_sum]; rw [sc3]; simp only [qf,mul_sum,sum_mul]; /-> ⊢ ∑ x ∈ range nF, ∑ x_1 ∈ range nF, ∑ i ∈ range n, b x * (P x i * R i x_1) * b x_1 = ∑ a ∈ range nF, ∑ b_1 ∈ range nF, ∑ i ∈ range n, P a i * b a * (R i b_1 * b b_1) -/ sr
  have P : 0≤qf nF AM b+∑ j ∈ range nF, z j*mv (ZR j)-∑ j ∈ range MM, x j*mv (QX j)-∑ j ∈ range nl, mv (RM j ·)*mv (CR j) := by
    rw [← q,← q,← q]; refine (((H.2.2.2.2.2.2.2.2.2.2.2.2.2.2.2.2.2.2.2.2.2.2.1)).2 b).trans_eq ?_; /-> ⊢ ∑ i ∈ range nF, ∑ j ∈ range nF, b i * (fun k l => AM k l + ∑ j ∈ range nF, ZZ k j * ZRt l j - ∑ j ∈ range MM, XX k j * QXt l j - ∑ j ∈ range nl, RMt k j * CRt l j) i j * b j = qf nF AM b + qf nF (fun k l => ∑ j ∈ range nF, ZZ k j * ZR j l) b - qf nF (fun k l => ∑ j ∈ range MM, XX k j * QX j l) b - qf nF (fun k l => ∑ j ∈ range nl, RM j k * CR j l) b -/ simp only [QXt,ZRt,CRt,RMt,qf,mul_add,add_mul,mul_sub,sub_mul,sum_add_distrib,sum_sub_distrib]
  let xu (j) := lu j*x j
  let xw (j) := (1-lu j)*x j
  have U := laplc (n:=MM) xu fun i _ => lap i
  --> U : Lap (lc MM xu (ch 0)) (lc MM xu Dh)
  have W := laplc (n:=MM) xw fun i _ => lap i
  --> W : Lap (lc MM xw (ch 0)) (lc MM xw Dh)
  have ew : lc MM xw Dh=lc MM xw hh := funext fun y => rc fun i _ => by by_cases k : i<Mu <;> simp [xw,hh,ta,lu,k]
  rw [ew] at W
  --> W : Lap (lc MM xw (ch 0)) (lc MM xw hh)
  have R (k) (l : k<nF) : mv (RM k)=b k-ip (Ff k) (lc MM xu (ch 0)) := by
    unfold RM; rw [m1,ms,iprc (fun i _ => lch i) (Fh k).l]; congr 1; /-> ⊢ mv (dd k) = b k -/ simp [mv,dde,l]
    --> ⊢ (∑ j ∈ range Mu, FS k j * mv fun x => XX x j) = ∑ i ∈ range MM, xu i * ip (Ff k) (ch 0 i)
    rw [← sum_subset (range_mono n2) (by intro j _ k; rw [mem_range] at k; /-> l : k✝ < nF;  j : ℕ;  a✝ : j ∈ range MM;  k : ¬j < Mu  ⊢ xu j * ip (Ff k✝) (ch 0 j) = 0 -/ simp [xu,lu,k])]
    --> ⊢ (∑ j ∈ range Mu, FS k j * mv fun x => XX x j) = ∑ x ∈ range Mu, xu x * ip (Ff k) (ch 0 x)
    exact rc fun j k => by simp [xu,lu,k,hFS,x,mul_comm]
  have lf : L2 (lc nF z Ff) := l2lc fun i _ => (Fh i).l
  have le (c) : L2 (lc MM c hh) := l2lc fun i _ => lhh i
  have L := lehm (τ:=tau) (P:=∑ j ∈ range nl, mv (RM j)*mv (CR j)) bVm h U W lf e0 d0 (lc MM xu hh) (lc MM x hh)
    (fun y => by simp only [lc,mul_sum,← sum_add_distrib]; /-> y : Space  ⊢ ∑ i ∈ range MM, xu i * hh i y = ∑ x ∈ range MM, (tau * (xu x * Dh x y) + Vm y * (xu x * ch 0 x y)) -/ exact rc fun i _ => by by_cases k : i<Mu <;> simp [xu,hh,ta,lu,k]; /-> i : ℕ;  x✝ : i < MM;  k : i < Mu  ⊢ x i * (tau * Dh i y + Vm y * ch 0 i y) = tau * (x i * Dh i y) + Vm y * (x i * ch 0 i y) -/ ring)
    (fun y => by simp only [lc,← sum_add_distrib,xu,xw]; sr) (fun r hr e => (apr H hr).trans_eq (by
      --> r : Space → ℝ;  hr : H1 r;  e : ∀ (x : Space), r x = p x - lc MM xu (ch 0) x
      --> ⊢ (tau - eta) * Ki r r + ip (fun x => Vm x * r x) r + ∑ t ∈ range nl, lac t / √(π / la t) ^ 3 * ip (Ff t) r ^ 2 = (tau - eta) * Ki r r + ip (fun x => Vm x * r x) r + ∑ j ∈ range nl, mv (RM j) * mv (CR j)
      congr 1; refine rc fun t k => ?_
      --> t : ℕ;  k : t < nl  ⊢ lac t / √(π / la t) ^ 3 * ip (Ff t) r ^ 2 = mv (RM t) * mv (CR t)
      unfold CR; rw [m3,R t (by omega),(hip (Fh t).l hr.l).eq ((hip (Fh t).l h.l).sub (hip (Fh t).l U.h.l)) fun y => by rw [e,mul_sub]]; simp only [PI,b]; /-> ⊢ lac t / √(π / la t) ^ 3 * (ip (Ff t) p - ip (Ff t) (lc MM xu (ch 0))) ^ 2 = (ip (Ff t) p - ip (Ff t) (lc MM xu (ch 0))) * (lac t / √(π / la t) ^ 3 * (ip (Ff t) p - ip (Ff t) (lc MM xu (ch 0)))) -/ ring))
  --> L : ip (lc MM xu hh) (lc MM xu (ch 0)) - ip (lc MM xw hh) (lc MM xw (ch 0)) / eta + 2 * (ip (lc nF z Ff) p - ip (lc nF z Ff) (lc MM xu (ch 0))) - (ip (lc MM x hh) (lc MM x hh) - 2 * ip (lc nF z Ff) (lc MM x hh) + ip (lc nF z Ff) (lc nF z Ff)) / delta - ∑ j ∈ range nl, mv (RM j) * mv (CR j) ≤ tau * Ki p p + ip (fun x => Vm x * p x) p
  have A : ∑ j ∈ range MM, x j*mv (QX j)=ip (lc MM x hh) (lc MM x hh)/delta+ip (lc MM xw hh) (lc MM xw (ch 0))/eta-ip (lc MM xu hh) (lc MM xu (ch 0)) := by
    unfold QX; simp only [ms,ipll lhh lhh,ipll lhh lch,hHH H,hHS,qf,QA,mul_sum,sum_div,← sum_add_distrib,← sum_sub_distrib,xu,xw,x]; sr
  have B : ∑ j ∈ range nF, z j*mv (ZR j)=2*ip (lc nF z Ff) p-2*ip (lc nF z Ff) (lc MM xu (ch 0))+2/delta*ip (lc nF z Ff) (lc MM x hh)-1/delta*ip (lc nF z Ff) (lc nF z Ff) := by
    have i {g} (k : L2 g) := iplc (n:=nF) (c:=z) (fun i _ => (Fh i).l) k
    --> i : ∀ {g : Space → ℝ}, L2 g → ip (lc nF z Ff) g = ∑ i ∈ range nF, z i * ip (Ff i) g
    rw [i h.l,i U.h.l,i (le x),i lf]; simp only [mul_sum,← sum_add_distrib,← sum_sub_distrib]
    --> ⊢ ∑ j ∈ range nF, z j * mv (ZR j) = ∑ x_1 ∈ range nF, (2 * (z x_1 * ip (Ff x_1) p) - 2 * (z x_1 * ip (Ff x_1) (lc MM xu (ch 0))) + 2 / delta * (z x_1 * ip (Ff x_1) (lc MM x hh)) - 1 / delta * (z x_1 * ip (Ff x_1) (lc nF z Ff)))
    refine rc fun k l => ?_
    --> k : ℕ;  l : k < nF
    --> ⊢ z k * mv (ZR k) = 2 * (z k * ip (Ff k) p) - 2 * (z k * ip (Ff k) (lc MM xu (ch 0))) + 2 / delta * (z k * ip (Ff k) (lc MM x hh)) - 1 / delta * (z k * ip (Ff k) (lc nF z Ff))
    unfold ZR; rw [m1,m2,m3,m3,m3,ms,ms,R k l,iprc (fun i _ => lhh i) (Fh k).l,iprc (fun i _ => (Fh i).l) (Fh k).l]; simp only [hFF,hFH,x,z,b,mul_comm (FH _ _),mul_comm (FF _ _)]; ring
  rw [A,B] at P; change 0≤_+qf nF AM b; /-> P : 0 ≤ qf nF AM b + (2 * ip (lc nF z Ff) p - 2 * ip (lc nF z Ff) (lc MM xu (ch 0)) + 2 / delta * ip (lc nF z Ff) (lc MM x hh) - 1 / delta * ip (lc nF z Ff) (lc nF z Ff)) - (ip (lc MM x hh) (lc MM x hh) / delta + ip (lc MM xw hh) (lc MM xw (ch 0)) / eta - ip (lc MM xu hh) (lc MM xu (ch 0))) - …  ⊢ 0 ≤ tau * Ki p p + ip (fun x => Vm x * p x) p + qf nF AM b -/ linear_combination P+L
end
section
open Numerics
def lpr (A a : ℕ) := tp fun k => p1 (lex (lx k a)) (sc (nx A k)) (ln (lx k a))
def uo (A p : ℕ) := lc (cnt (spc A) p) (LC (spc A) p) fun k => lpr A (sid (spc A) p k)
lemma lpH (A a) : H1 (lpr A a) := (lapp _ _ _ fun _ => pv _).h
lemma uO (A p) : Ob (uo A p) := (h1lc fun _ _ => lpH _ _).o
lemma uS (A p r) : ip (uo A p) (uo A r)=LS (spc A) p r := by
  rw [uo,iplc (fun _ _ => (lpH _ _).l) (uO _ _).l]; simp only [uo,iprc (fun _ _ => (lpH _ _).l) (lpH _ _).l]
  --> ⊢ ∑ x ∈ range (cnt (spc A) p), LC (spc A) p x * ∑ i ∈ range (cnt (spc A) r), LC (spc A) r i * ip (lpr A (sid (spc A) p x)) (lpr A (sid (spc A) r i)) = LS (spc A) p r
  refine rc fun k _ => congrArg _ (rc fun l _ => congrArg _ ?_)
  --> k : ℕ;  x✝¹ : k < cnt (spc A) p;  l : ℕ;  x✝ : l < cnt (spc A) r
  --> ⊢ ip (lpr A (sid (spc A) p k)) (lpr A (sid (spc A) r l)) = ∏ m ∈ range 3, In (lex (lx m (sid (spc A) p k))) 0 (ln (lx m (sid (spc A) p k))) (lex (lx m (sid (spc A) r l))) 0 (ln (lx m (sid (spc A) r l))) 0 0
  generalize sid _ p k=a,sid _ r l=b
  --> a b : ℕ
  --> ⊢ ip (lpr A a) (lpr A b) = ∏ m ∈ range 3, In (lex (lx m a)) 0 (ln (lx m a)) (lex (lx m b)) 0 (ln (lx m b)) 0 0
  exact ((HI.tp fun m => (hIn (lex (lx m a)) 0 (ln (lx m a)) (lex (lx m b)) 0 (ln (lx m b)) 0 0 (by rw [add_zero]; exact add_pos (pv _) (pv _))).comp (measurePreserving_sub_right volume (sc (nx A m)))).c (fun x => by simp [lpr,tp,prod_mul_distrib,p1,g1]) (prod_range _)).e
def Wt (A : ℕ) (y : Space × Space) := exp (bgr*‖y.1-y.2‖^2)*gs 4 ‖y.1-y.2‖*(1+eth*exp (gth*‖(1/2:ℝ)•(y.1+y.2)-Nu A‖^2))
lemma cWt (A) : Continuous (Wt A) := by unfold Wt; /-> ⊢ Continuous fun y => rexp (bgr * ‖y.1 - y.2‖ ^ 2) * gs 4 ‖y.1 - y.2‖ * (1 + eth * rexp (gth * ‖(1 / 2) • (y.1 + y.2) - Nu A‖ ^ 2)) -/ fun_prop
def S4 (n : ℕ) (f : ℕ → ℕ → ℕ → ℕ → ℝ) := ∑ a ∈ range n, ∑ b ∈ range n, ∑ c ∈ range n, ∑ d ∈ range n, f a b c d
lemma s1 {n} (f) : S4 n f=S4 n fun a b c d => f b a c d := sum_comm
lemma s2 {n} (f) : S4 n f=S4 n fun a b c d => f a c b d := rc fun _ _ => sum_comm
lemma s3 {n} (f) : S4 n f=S4 n fun a b c d => f a b d c := rc fun _ _ => rc fun _ _ => sum_comm
lemma S4a (n f g) : S4 n f+S4 n g=S4 n fun a b c d => f a b c d+g a b c d := by simp only [S4,sum_add_distrib]
lemma S4m (n t f) : t*S4 n f=S4 n fun a b c d => t*f a b c d := by simp only [S4,mul_sum]
lemma S4c {n} {f g : ℕ → ℕ → ℕ → ℕ → ℝ} (h : ∀ a<n, ∀ b<n, ∀ c<n, ∀ d<n, f a b c d=g a b c d) : S4 n f=S4 n g := rc fun a u => rc fun b v => rc fun c w => rc (h a u b v c w)
lemma fr4 (M) (N : ℕ → ℕ → ℕ → ℕ → ℝ) : fr n2 M (fun k l => N (k/no) (k%no) (l/no) (l%no))=S4 no fun a b c d => M (a*no+b) (c*no+d)*N a b c d := by
  simp only [fr,n2,srm]; /-> ⊢ ∑ p ∈ range no, ∑ q ∈ range no, ∑ p_1 ∈ range no, ∑ q_1 ∈ range no, M (p * no + q) (p_1 * no + q_1) * N ((p * no + q) / no) ((p * no + q) % no) ((p_1 * no + q_1) / no) ((p_1 * no + q_1) % no) = … -/ exact S4c fun a _ b u c _ d v => by simp only [dm u,dm v]
def KO (p : Cf → ℝ) (A m : ℕ) (x : Cf) := fr no (KK (spc A) m) fun k l => Es p (uo A k) (uo A l) x
def nK (p : Cf → ℝ) (A m : ℕ) := S4 no fun a b c d => KK (spc A) m a b*KK (spc A) m c d*(LS (spc A) a c*gm p (uo A b) (uo A d)+TT p (uo A b) (uo A c) (uo A a) (uo A d))
lemma hKO {p} (h : Ts p) (A m) : HI (fun x => KO p A m x*KO p A m x) (nK p A m) := by
  refine (HI.sum (range no) fun a _ => HI.sum (range no) fun b _ => HI.sum (range no) fun c _ => HI.sum (range no) fun d _ => (hEE h (uO A a) (uO A b) (uO A c) (uO A d)).mul (KK (spc A) m a b*KK (spc A) m c d)).c (fun x => ?_) (by simp only [uS]; /-> ⊢ nK p A m = ∑ x ∈ range no, ∑ x_1 ∈ range no, ∑ x_2 ∈ range no, ∑ x_3 ∈ range no, KK (spc A) m x x_1 * KK (spc A) m x_2 x_3 * (LS (spc A) x x_2 * gm p (uo A x_1) (uo A x_3) + TT p (uo A x_1) (uo A x_2) (uo A x) (uo A x_3)) -/ rfl)
  --> x : Cf
  --> ⊢ KO p A m x * KO p A m x = ∑ i ∈ range no, ∑ i_1 ∈ range no, ∑ i_2 ∈ range no, ∑ i_3 ∈ range no, KK (spc A) m i i_1 * KK (spc A) m i_2 i_3 * (Es p (uo A i) (uo A i_1) x * Es p (uo A i_2) (uo A i_3) x)
  simp only [KO,fr,sum_mul]; simp only [mul_sum]; /-> ⊢ ∑ x_1 ∈ range no, ∑ x_2 ∈ range no, ∑ x_3 ∈ range no, ∑ i ∈ range no, KK (spc A) m x_1 x_2 * Es p (uo A x_1) (uo A x_2) x * (KK (spc A) m x_3 i * Es p (uo A x_3) (uo A i) x) = … -/ sr
def Wk (b : ℝ) (A : Space) (k : Fin 3) (x : Space) := (x k-A k)*ga b A x
lemma gas (b x y) : ga b x y=ga b y x := by simp only [ga,norm_sub_rev]
lemma wmom {b} (h : 0<b) (A B : Space) (k l : Fin 3) (s t u v : ℝ) : HI (fun z => (√(π/(2*b+2*b))^3)⁻¹*((s+t*(z k-A k))*ga (2*b) A z*((u+v*(z l-B l))*ga (2*b) B z)))
    (ga b A B*((s+t*(B k-A k)/2)*(u+v*(A l-B l)/2)+t*v*(if k=l then 1 else 0)/(8*b))) := by
  have p : 0<2*b+2*b := by positivity
  have M (m n : ℕ) := HI.tp fun i => hmo p ((if i=k then m else 0)+(if i=l then n else 0))
  --> M : ∀ (m n : ℕ), HI (fun x => ∏ i, x.ofLp i ^ ((if i = k then m else 0) + if i = l then n else 0) * rexp (-(2 * b + 2 * b) * x.ofLp i ^ 2)) (∏ i, √(π / (2 * b + 2 * b)) * (mo ((if i = k then m else 0) + if i = l then n else 0) / (2 * b + 2 * b) ^ (((if i = k then m else 0) + if i = l then n else 0) / 2)))
  let a := s+t*(B k-A k)/2
  let c := u+v*(A l-B l)/2
  refine (((((((M 0 0).mul (a*c)).add ((M 1 0).mul (t*c))).add ((M 0 1).mul (a*v))).add ((M 1 1).mul (t*v))).mul ((√(π/(2*b+2*b))^3)⁻¹*ga b A B)).comp (measurePreserving_sub_right volume ((1/2:ℝ)•(A+B)))).c (fun z => ?_) ?_
  --> z : Space  ⊢ (long)
  · have : ga (2*b) A z*ga (2*b) B z=ga b A B*∏ i, exp (-(2*b+2*b)*(z-(1/2:ℝ)•(A+B)) i^2) := by
      simp only [ga,nsq,Fin.prod_univ_three,← exp_add]; congr 1; simp; ring
    rw [mul_mul_mul_comm _ (ga _ A z),this]; simp only [pow_add,prod_mul_distrib,pow_ite,pow_zero,Fintype.prod_ite_eq']
    generalize (∏ i : Fin 3, rexp _)=E
    --> E : ℝ
    --> ⊢ (√(π / (2 * b + 2 * b)) ^ 3)⁻¹ * ((s + t * (z.ofLp k - A.ofLp k)) * (u + v * (z.ofLp l - B.ofLp l)) * (ga b A B * E)) = (√(π / (2 * b + 2 * b)) ^ 3)⁻¹ * ga b A B * (a * c * (1 * 1 * E) + t * c * ((z - (1 / 2) • (A + B)).ofLp k ^ 1 * 1 * E) + a * v * (1 * (z - (1 / 2) • (A + B)).ofLp l ^ 1 * E) + t * v * ((z - (1 / 2) • (A + B)).ofLp k ^ 1 * (z - (1 / 2) • (A + B)).ofLp l ^ 1 * E))
    simp only [a,c,PiLp.sub_apply,PiLp.smul_apply,PiLp.add_apply,smul_eq_mul]; /-> ⊢ … = … * ((s + t * (B.ofLp k - A.ofLp k) / 2) * (u + v * (A.ofLp l - B.ofLp l) / 2) * (1 * 1 * E) + t * (u + v * (A.ofLp l - B.ofLp l) / 2) * ((z.ofLp k - 1 / 2 * (A.ofLp k + B.ofLp k)) ^ 1 * 1 * E) + (s + t * (B.ofLp k - A.ofLp k) / 2) * v * (1 * (z.ofLp l - 1 / 2 * (A.ofLp l + B.ofLp l)) ^ 1 * E) + t * v * ((z.ofLp k - 1 / 2 * (A.ofLp k + B.ofLp k)) ^ 1 * (z.ofLp l - 1 / 2 * (A.ofLp l + B.ofLp l)) ^ 1 * E)) -/ ring
  · have q : 0<√(π/(2*b+2*b)) := by positivity
    change _*(a*c+_)=_; clear_value a c
    generalize √(π/(2*b+2*b))=w at q ⊢
    --> w : ℝ;  q : 0 < w  ⊢ (long)
    fin_cases k <;> fin_cases l <;> simp [mo,Fin.prod_univ_three] <;> field_simp <;> ring
def f3 (m : ℕ) : Fin 3 := ⟨m%3,by omega⟩
def Um (t : ℕ) := lc ns (sig t) fun s => ga (gx 3 t) (ps (sx t s))
def fm (t A : ℕ) (m : Fin 3) (x : Space) := lam t/2*Wk (gx 3 t) (Nu A) m x
def cK (p : Cf → ℝ) (t A m : ℕ) := fr no (KK (spc A) m) fun k l => gm p (fun y => fm t A (f3 m) y*uo A k y) (uo A l)
@[fun_prop] lemma cUm (t) : Continuous (Um t) := by unfold Um lc; /-> ⊢ Continuous fun x => ∑ i ∈ range ns, sig t i * (fun s => ga (gx 3 t) (ps (sx t s))) i x -/ fun_prop
lemma wlp (b A a) (m : Fin 3) : (fun x => Wk b (Nu A) m x*lpr A a x)=tp fun k => p1 (lex (lx k a)+b) (sc (nx A k)) (ln (lx k a)+kd (m+1) k) := by
  funext x; /-> x : Space  ⊢ Wk b (Nu A) m x * lpr A a x = tp (fun k => …) x -/ fin_cases m <;> simp [Wk,lpr,tp,gat,Fin.prod_univ_three,p1,g1,kd,Nu,ps,pta,add_mul,exp_add] <;> ring
lemma fuO (t A m k) : Ob fun y => fm t A m y*uo A k y := by
  have := (h1lc (n:=cnt (spc A) k) (c:=fun l => lam t/2*LC (spc A) k l) (f:=fun l x => Wk (gx 3 t) (Nu A) m x*lpr A (sid (spc A) k l) x) fun l _ => by
    --> l : ℕ;  x✝ : l < cnt (spc A) k  ⊢ H1 fun x => Wk (gx 3 t) (Nu A) m x * lpr A (sid (spc A) k l) x
    rw [wlp]; exact (lapp _ _ _ fun _ => add_pos_of_pos_of_nonneg (pv _) (abs_nonneg _)).h).o
  --> this : Ob (lc (cnt (spc A) k) (fun l => lam t / 2 * LC (spc A) k l) fun l x => Wk (gx 3 t) (Nu A) m x * lpr A (sid (spc A) k l) x)
  convert this using 1; funext y; simp only [fm,uo,lc,mul_sum]; /-> y : Space  ⊢ ∑ i ∈ range (cnt (spc A) k), lam t / 2 * Wk (gx 3 t) (Nu A) m y * (LC (spc A) k i * lpr A (sid (spc A) k i) y) = ∑ x ∈ range (cnt (spc A) k), lam t / 2 * LC (spc A) k x * (Wk (gx 3 t) (Nu A) m y * lpr A (sid (spc A) k x) y) -/ sr
lemma oblc {n c} {f : ℕ → Space → ℝ} (h : ∀ i, Ob (f i)) : Ob (lc n c f) := ⟨continuous_finset_sum _ fun i _ => (h i).c.const_mul _,l2lc fun i _ => (h i).l⟩
variable (H : Facts)
include H
lemma hNP (A) {a b c d} (ha : a<np) (hb : b<np) (hc : c<np) (hd : d<np) : HI (fun y => Wt A y*(lpr A a y.1*lpr A b y.1*(lpr A c y.2*lpr A d y.2))) (NP a b c d) := by
  have l := ((H.2.2.2.2.2.2.2.2.2.2.2.2.2.1)).2.1
  --> l : ∀ k < 3, ∀ a < np, lx k a < nlf
  have T (t) (u : t<nT) (k : Fin 3) := (H.2.2.2.2.2.2.2.2.2.2.2.2.1) _ (l k k.2 a ha) _ (l k k.2 b hb) _ (l k k.2 c hc) _ (l k k.2 d hd) t u
  --> T : ∀ t < nT, ∀ (k : Fin 3), 0 < AA (lx (↑k) c) (lx (↑k) d) t ∧ 0 < AA (lx (↑k) a) (lx (↑k) b) t - CC t * CC t / AA (lx (↑k) c) (lx (↑k) d) t
  have m := measurePreserving_sub_right volume (Nu A)
  --> m : MeasurePreserving (fun x => x - Nu A) volume volume
  refine ((HI.rs nT jc fun t u => HI.tp2 fun k => hJ1 _ _ _ (ln (lx k a)+ln (lx k b)) (ln (lx k c)+ln (lx k d)) (T t u k).1 (T t u k).2).comp (β:=Space × Space) (m.prod m)).c (fun y => ?_) (by simp only [NP,JT,Jn,J1,PI,bino,mome,Fin.prod_univ_three]; rfl)
  --> y : Space × Space  ⊢ (long)
  have E : Wt A y=∑ t ∈ range nT, jc t*exp (-(gx 4 (t/2)-bgr)*‖y.1-y.2‖^2+(t%2:ℕ)*gth*‖(1/2:ℝ)•(y.1+y.2)-Nu A‖^2) := by
    rw [nT,srm,Wt,gs,mul_sum,sum_mul]; refine rc fun t _ => ?_
    --> t : ℕ;  x✝ : t < gn 4
    --> ⊢ rexp (bgr * ‖y.1 - y.2‖ ^ 2) * (gc 4 t * rexp (-gx 4 t * ‖y.1 - y.2‖ ^ 2)) * (1 + eth * rexp (gth * ‖(1 / 2) • (y.1 + y.2) - Nu A‖ ^ 2)) = ∑ q ∈ range 2, jc (t * 2 + q) * rexp (-(gx 4 ((t * 2 + q) / 2) - bgr) * ‖y.1 - y.2‖ ^ 2 + ↑((t * 2 + q) % 2) * gth * ‖(1 / 2) • (y.1 + y.2) - Nu A‖ ^ 2)
    simp only [sum_range_succ,jc,dm two_pos,dm one_lt_two]; simp [sub_eq_add_neg bgr,add_mul,exp_add]; /-> ⊢ rexp (bgr * ‖y.1 - y.2‖ ^ 2) * (gc 4 t * rexp (-(gx 4 t * ‖y.1 - y.2‖ ^ 2))) * (1 + eth * rexp (gth * ‖2⁻¹ • y.1 + 2⁻¹ • y.2 - Nu A‖ ^ 2)) = gc 4 t * (rexp (bgr * ‖y.1 - y.2‖ ^ 2) * rexp (-(gx 4 t * ‖y.1 - y.2‖ ^ 2))) + gc 4 t * eth * (rexp (bgr * ‖y.1 - y.2‖ ^ 2) * rexp (-(gx 4 t * ‖y.1 - y.2‖ ^ 2)) * rexp (gth * ‖2⁻¹ • y.1 + 2⁻¹ • y.2 - Nu A‖ ^ 2)) -/ ring
  rw [E,sum_mul]; refine rc fun t _ => ?_
  --> t : ℕ;  x✝ : t < nT  ⊢ (long)
  simp only [lpr,tp,p1,g1,pow_add,prod_mul_distrib,← exp_sum]
  have R (j e a b c d u v w z f : ℝ) (h : e+u+v+w+z=f) : j*exp e*(a*exp u*(b*exp v)*(c*exp w*(d*exp z)))=j*(a*b*(c*d)*exp f) := by simp only [← h,exp_add]; /-> ⊢ … = j * (a * b * (c * d) * (rexp e * rexp u * rexp v * rexp w * rexp z)) -/ ring
  apply R
  simp only [nsq,Fin.sum_univ_three,AA,CC]; simp [Nu,ps,pta]; ring
lemma Wt0 (A y) : 0<Wt A y := mul_pos (grem H (norm_nonneg _)).1 (by have := ((H.2.2.2.2.2.2.2.1)).2.1; /-> this : 0 ≤ eth  ⊢ 0 < 1 + eth * rexp (gth * ‖(1 / 2) • (y.1 + y.2) - Nu A‖ ^ 2) -/ positivity)
lemma loc {p} (h : Ts p) (pa : Pauli 7 p) (o : ip p p=1) {A} (hA : A<5) :
    fr no (AL (spc A)) (fun r t => gm p (uo A r) (uo A t))-Ys (spc A) 0 0+kapT/2*∑ m ∈ range 3, nK p A m ≤ 1/2*S2 fun i j => ex p fun x => (Wt A (x i,x j))⁻¹ := by
  obtain ⟨n0,-,sd,sp⟩ := (H.2.2.2.2.2.2.2.2.2.2.2.2.2.1)
  --> n0 : 0 < no;  sd : ∀ s < 3, ∀ p < no, ∀ k < cnt s p, sid s p k < np;  sp : ∀ A < 5, spc A < 3
  have hs := sp A hA
  --> hs : spc A < 3
  obtain ⟨y1,y3,yd⟩ := (H.2.2.2.2.2.2.2.2.2.2.2.2.2.2.2.1) _ hs
  --> y1 : psd (n2 + 1) fun a b => Ys (spc A) a b;  y3 : psd n2 fun a b => Y3 (spc A) a b
  --> yd : psd n2 fun a b => Dq (spc A) (a / no) (a % no) (b / no) (b % no) + Dq (spc A) (a % no) (a / no) (b % no) (b / no)
  have a (k) := uO A (k/no)
  --> a : ∀ (k : ℕ), Ob (uo A (k / no))
  have b (k) := uO A (k%no)
  --> b : ∀ (k : ℕ), Ob (uo A (k % no))
  let s := spc A
  let T (a b c d) := TT p (uo A a) (uo A b) (uo A c) (uo A d)
  let g (a b) := gm p (uo A a) (uo A b)
  have B := baz h (n:=n2) (N:=NN s) (Md s) a b (cWt A) (Wt0 H A) fun k u l v =>
    (HI.rs _ (LC s (k%no)) fun c hc => HI.rs _ (LC s (l%no)) fun d hd => HI.rs _ (LC s (k/no)) fun a ha => HI.rs _ (LC s (l/no)) fun b hb => hNP H A (sd s hs (k/no) (Nat.div_lt_of_lt_mul u) a ha) (sd s hs (l/no) (Nat.div_lt_of_lt_mul v) b hb) (sd s hs _ (Nat.mod_lt k n0) c hc) (sd s hs _ (Nat.mod_lt l n0) d hd)).c (fun y => by
      --> k : ℕ;  u : k < n2;  l : ℕ;  v : l < n2;  y : Space × Space  ⊢ (long)
      trans uo A (k%no) y.2*(uo A (l%no) y.2*(uo A (k/no) y.1*(uo A (l/no) y.1*Wt A y))); /-> ⊢ Wt A y * (uo A (k / no) y.1 * uo A (k % no) y.2 * (uo A (l / no) y.1 * uo A (l % no) y.2)) = uo A (k % no) y.2 * (uo A (l % no) y.2 * (uo A (k / no) y.1 * (uo A (l / no) y.1 * Wt A y))) -/ ring
      simp only [uo,lc,sum_mul]; simp only [mul_sum,s]; sr) rfl
  --> B : (fr n2 (fun k l => 2 * Md s k l - ∑ s_1 ∈ range n2, Md s k s_1 * ∑ t ∈ range n2, Md s l t * NN s s_1 t) fun k l => TT p (uo A (k / no)) (uo A (k % no)) (uo A (l / no)) (uo A (l % no))) ≤ S2 fun i j => ex p fun x => (Wt A (x i, x j))⁻¹
  have sM {k} (u : k<n2) (f : ℕ → ℝ) : ∑ t ∈ range n2, Md s k t*f t=∑ t ∈ range (mcn s k), Mv s k t*f (mid s k t) := by
    simp only [Md,sum_mul]; rw [sum_comm]; /-> ⊢ ∑ y ∈ range (mcn s k), ∑ x ∈ range n2, (if mid s k y = x then Mv s k y else 0) * f x = … -/ exact rc fun t v => by simp [(H.2.2.2.2.2.2.2.2.2.2.2.2.2.2.1) s hs k u t v]
  have B := le_of_eq_of_le ((fr4 (Bz s) T).symm.trans (rc fun k u => rc fun l v => by simp only [sM u,sM v]; rfl)) B
  --> B : (S4 no fun a b c d => Bz s (a * no + b) (c * no + d) * T a b c d) ≤ …
  have D := (Dc h a b yd).trans_eq ((fr4 _ T).trans (S4c (g:=fun a b c d => Dq s a b c d*T a b c d+Dq s b a d c*T b a d c) fun a _ b u c _ d v => by
    --> a : ℕ;  x✝¹ : a < no;  b : ℕ;  u : b < no;  c : ℕ;  x✝ : c < no;  d : ℕ;  v : d < no
    --> ⊢ (Dq (spc A) ((a * no + b) / no) ((a * no + b) % no) ((c * no + d) / no) ((c * no + d) % no) + Dq (spc A) ((a * no + b) % no) ((a * no + b) / no) ((c * no + d) % no) ((c * no + d) / no)) * T a b c d = Dq s a b c d * T a b c d + Dq s b a d c * T b a d c
    simp only [dm u,dm v,T,TTw h (uO A b) (uO A a) (uO A d) (uO A c),s]; /-> ⊢ (Dq (spc A) a b c d + Dq (spc A) b a d c) * TT p (uo A a) (uo A b) (uo A c) (uo A d) = Dq (spc A) a b c d * TT p (uo A a) (uo A b) (uo A c) (uo A d) + Dq (spc A) b a d c * TT p (uo A a) (uo A b) (uo A c) (uo A d) -/ ring))
  --> D : 0 ≤ S4 no fun a b c d => Dq s a b c d * T a b c d + Dq s b a d c * T b a d c
  rw [← S4a,← (s1 fun a b c d => Dq s a b c d*T a b c d).trans (s3 _)] at D
  --> D : 0 ≤ (S4 no fun a b c d => Dq s a b c d * T a b c d) + S4 no fun a b c d => Dq s a b c d * T a b c d
  have G := (frp y3 (fun i j => by simp only [Y3,max_comm,min_comm]) (G3 h pa n2 a b) fun i j => by
    --> i j : ℕ  ⊢ (long)
    rw [ipc,gms,TTs,TTs p _ _ (uo A (i/no)),TTw h (a i) (b j) (b i) (a j)])
  --> G : 0 ≤ fr n2 (fun a b => Y3 (spc A) a b) fun k l => 3 / 2 * (ip (uo A (k / no)) (uo A (l / no)) * gm p (uo A (k % no)) (uo A (l % no))) - TT p (uo A (k % no)) (uo A (l / no)) (uo A (l % no)) (uo A (k / no)) - 1 / 2 * TT p (uo A (k % no)) (uo A (l / no)) (uo A (k / no)) (uo A (l % no))
  simp only [uS] at G
  --> G : 0 ≤ fr n2 (fun a b => Y3 (spc A) a b) fun k l => 3 / 2 * (LS (spc A) (k / no) (l / no) * …) - … - …
  have G := G.trans_eq (fr4 (Y3 s) fun a b c d => 3/2*(LS s a c*g b d)-T b c d a-1/2*T b c a d)
  --> G : 0 ≤ S4 no fun a b c d => Y3 s (a * no + b) (c * no + d) * (3 / 2 * (LS s a c * g b d) - T b c d a - 1 / 2 * T b c a d)
  have Y := ((((hip h.l h.l).mul (Ys s 0 0)).add (HI.rs n2 (fun k => 2*Ys s 0 (k+1)) fun k _ => hpE h (a k) (b k))).add (HI.sum (range n2) fun k _ => HI.rs n2 (fun l => Ys s (k+1) (l+1)) fun l _ => hEE h (a k) (b k) (a l) (b l))).nn fun x => by
    --> x : Cf
    --> ⊢ 0 ≤ Ys s 0 0 * (p x * p x) + ∑ i ∈ range n2, 2 * Ys s 0 (i + 1) * (p x * Es p (uo A (i / no)) (uo A (i % no)) x) + ∑ i ∈ range n2, ∑ i_1 ∈ range n2, Ys s (i + 1) (i_1 + 1) * (Es p (uo A (i / no)) (uo A (i % no)) x * Es p (uo A (i_1 / no)) (uo A (i_1 % no)) x)
    refine (y1 fun k => if k=0 then p x else Es p (uo A ((k-1)/no)) (uo A ((k-1)%no)) x).trans_eq ?_
    --> ⊢ (∑ i ∈ range (n2 + 1), ∑ j ∈ range (n2 + 1), (if i = 0 then p x else Es p (uo A ((i - 1) / no)) (uo A ((i - 1) % no)) x) * (fun a b => Ys (spc A) a b) i j * if j = 0 then p x else Es p (uo A ((j - 1) / no)) (uo A ((j - 1) % no)) x) = …
    have e (k) : Ys (spc A) (k+1) 0=Ys (spc A) 0 (k+1) := by simp [Ys]
    simp only [sum_range_succ',Nat.add_one_ne_zero,if_false,if_true,Nat.add_sub_cancel,sum_add_distrib,e,s]
    have R {a b c d e f g : ℝ} (h : a=g) (k : b+c=f) (l : d=e) : a+b+(c+d)=e+f+g := by linarith
    refine R (by sr) (by rw [← sum_add_distrib]; sr) (by ring)
  --> Y : 0 ≤ Ys s 0 0 * ip p p + ∑ i ∈ range n2, 2 * Ys s 0 (i + 1) * gm p (uo A (i / no)) (uo A (i % no)) + ∑ i ∈ range n2, ∑ i_1 ∈ range n2, Ys s (i + 1) (i_1 + 1) * (ip (uo A (i / no)) (uo A (i_1 / no)) * gm p (uo A (i % no)) (uo A (i_1 % no)) + TT p (uo A (i % no)) (uo A (i_1 / no)) (uo A (i / no)) (uo A (i_1 % no)))
  simp only [uS,o] at Y
  --> Y : 0 ≤ Ys s 0 0 * 1 + … + ∑ x ∈ range n2, ∑ x_1 ∈ range n2, Ys s (x + 1) (x_1 + 1) * (LS (spc A) (x / no) (x_1 / no) * gm p (uo A (x % no)) (uo A (x_1 % no)) + TT p (uo A (x % no)) (uo A (x_1 / no)) (uo A (x / no)) (uo A (x_1 % no)))
  have Y2 := fr4 (fun k l => Ys s (k+1) (l+1)) fun a b c d => LS s a c*g b d+T b c a d
  --> Y2 : (fr n2 (fun k l => Ys s (k + 1) (l + 1)) fun k l => LS s (k / no) (l / no) * g (k % no) (l % no) + T (k % no) (l / no) (k / no) (l % no)) = S4 no fun a b c d => Ys s (a * no + b + 1) (c * no + d + 1) * (LS s a c * g b d + T b c a d)
  have Y := Y.trans_eq (congrArg _ Y2)
  --> Y : 0 ≤ … + S4 no fun a b c d => Ys s (a * no + b + 1) (c * no + d + 1) * (LS s a c * g b d + T b c a d)
  have L : fr no (AL s) g+S4 no (fun a b c d => LS s a c*(Yt s a b c d+3/2*Y3 s (a*no+b) (c*no+d))*g b d)+∑ k ∈ range n2, 2*Ys s 0 (k+1)*g (k/no) (k%no)=0 := by
    rw [s1,s3,s2,n2,srm]; simp only [fr,S4,← sum_add_distrib]
    --> ⊢ ∑ x ∈ range no, ∑ x_1 ∈ range no, (AL s x x_1 * g x x_1 + ∑ x_2 ∈ range no, ∑ x_3 ∈ range no, LS s x_2 x_3 * (Yt s x_2 x x_3 x_1 + 3 / 2 * Y3 s (x_2 * no + x) (x_3 * no + x_1)) * g x x_1 + 2 * Ys s 0 (x * no + x_1 + 1) * g ((x * no + x_1) / no) ((x * no + x_1) % no)) = 0
    refine (rc fun r _ => rc fun t u => ?_).trans (show ∑ _r ∈ range no, ∑ _t ∈ range no, (0:ℝ)=0 by simp)
    --> r : ℕ;  x✝ : r < no;  t : ℕ;  u : t < no
    --> ⊢ AL s r t * g r t + ∑ x ∈ range no, ∑ x_1 ∈ range no, LS s x x_1 * (Yt s x r x_1 t + 3 / 2 * Y3 s (x * no + r) (x_1 * no + t)) * g r t + 2 * Ys s 0 (r * no + t + 1) * g ((r * no + t) / no) ((r * no + t) % no) = 0
    simp only [← sum_mul,dm u,AL]; /-> ⊢ (-∑ p ∈ range no, ∑ q ∈ range no, LS s p q * (Yt s p r q t + 3 / 2 * Y3 s (p * no + r) (q * no + t)) - 2 * Ys s 0 (r * no + t + 1)) * g r t + (∑ i ∈ range no, ∑ i_1 ∈ range no, LS s i i_1 * (Yt s i r i_1 t + 3 / 2 * Y3 s (i * no + r) (i_1 * no + t))) * g r t + 2 * Ys s 0 (r * no + t + 1) * g r t = 0 -/ ring
  have P1 := (s1 (n:=no) fun a b c d => (Yt s a b c d-Y3 s (a*no+b) (c*no+d)/2)*T b c a d).trans (s2 _)
  --> P1 : (S4 no fun a b c d => (Yt s a b c d - Y3 s (a * no + b) (c * no + d) / 2) * T b c a d) = S4 no fun a b c d => (Yt s c a b d - Y3 s (c * no + a) (b * no + d) / 2) * T a b c d
  have P2 := ((s1 (n:=no) fun a b c d => Y3 s (a*no+b) (c*no+d)*T b c d a).trans (s2 _)).trans (s3 _)
  --> P2 : (S4 no fun a b c d => Y3 s (a * no + b) (c * no + d) * T b c d a) = S4 no fun a b c d => Y3 s (d * no + a) (b * no + c) * T a b c d
  have R {x1 x2 x3 x4 x5 x6 x7 x8 x9 x0 k f e y r : ℝ} (_ : x1≤r) (_ : 0≤x2+x2) (_ : 0≤x3) (_ : 0≤y*1+e+x4) (_ : f+x5+e=0) (_ : x6=x7) (_ : x8=x9) (_ : x2+x3+x4+x7+x8+k*x0=1/2*x1+x5+x6+x9) : f-y+k*x0≤1/2*r := by linarith
  apply R B D G Y L P1 P2
  simp only [sum_range_succ,sum_range_zero,zero_add,nK,S4a,S4m]
  refine S4c fun a _ b _ c _ d _ => ?_
  --> a : ℕ;  x✝³ : a < no;  b : ℕ;  x✝² : b < no;  c : ℕ;  x✝¹ : c < no;  d : ℕ;  x✝ : d < no  ⊢ (long)
  simp only [Dq,Yt,sum_range_succ,sum_range_zero,s,T,g]; ring
lemma Wpt {t} (ht : t<nw) : ∃ e : ℕ → ℝ, ∀ (x : Cf) (q : ℝ) (y : ℕ → ℝ), 2*∑ i, Um t (x i)*q^2+2*∑ k ∈ range 15, (∑ j, fm t (k/3) (f3 k) (x j)-e k)*q*y k ≤
    ∑ i, ∑ j, ga (gx 3 t) (x i) (x j)*q^2+sigs t*(q*q)+kap t*∑ k ∈ range 15, y k*y k := by
  have p := ((H.2.1) 3 (by omega) t ht).2
  --> p : 0 < gx 3 t
  refine ⟨fun k => ∑ s ∈ range ns, sig t s*fm t (k/3) (f3 k) (ps (sx t s)),fun x q y => ?_⟩
  --> x : Cf;  q : ℝ;  y : ℕ → ℝ
  --> ⊢ 2 * ∑ i, Um t (x i) * q ^ 2 + 2 * ∑ k ∈ range 15, (∑ j, fm t (k / 3) (f3 k) (x j) - (fun k => ∑ s ∈ range ns, sig t s * fm t (k / 3) (f3 k) (ps (sx t s))) k) * q * y k ≤ …
  let b := gx 3 t
  let C := (√(π/(2*b+2*b))^3)⁻¹
  have C0 : 0≤C := by positivity
  let φ := ga (2*b)
  let w (k z) := lam t*Wk (2*b) (Nu (k/3)) (f3 k) z
  have A (A B) : HI (fun z => C*(φ A z*φ B z)) (ga b A B) := (wmom p A B 0 0 1 0 1 0).c (fun z => by simp only [C,φ,b]; ring) (by simp [b])
  have B (k B) : HI (fun z => C*(w k z*φ B z)) (fm t (k/3) (f3 k) B) := (wmom p (Nu (k/3)) B (f3 k) 0 0 (lam t) 1 0).c (fun z => by simp only [C,φ,b,w,Wk]; ring) (by simp only [fm,Wk]; /-> k : ℕ;  B : Space  ⊢ lam t / 2 * ((B.ofLp (f3 k) - (Nu (k / 3)).ofLp (f3 k)) * ga (gx 3 t) (Nu (k / 3)) B) = ga (gx 3 t) (Nu (k / 3)) B * ((0 + lam t * (B.ofLp (f3 k) - (Nu (k / 3)).ofLp (f3 k)) / 2) * (1 + 0 * ((Nu (k / 3)).ofLp 0 - B.ofLp 0) / 2) + (lam t * 0 * if f3 k = 0 then 1 else 0) / (8 * gx 3 t)) -/ ring)
  have D (k l) : HI (fun z => C*(w k z*w l z)) _ := (wmom p (Nu (k/3)) (Nu (l/3)) (f3 k) (f3 l) 0 (lam t) 0 (lam t)).c (fun z => by simp only [C,b,w,Wk]; ring) rfl
  --> D : ∀ (k l : ℕ), HI (fun z => C * (w k z * w l z)) (ga (gx 3 t) (Nu (k / 3)) (Nu (l / 3)) * ((0 + lam t * ((Nu (l / 3)).ofLp (f3 k) - (Nu (k / 3)).ofLp (f3 k)) / 2) * (0 + lam t * ((Nu (k / 3)).ofLp (f3 l) - (Nu (l / 3)).ofLp (f3 l)) / 2) + (lam t * lam t * if f3 k = f3 l then 1 else 0) / (8 * gx 3 t)))
  clear_value C φ w
  let U (z) := ∑ i, φ (x i) z
  let S := lc ns (sig t) fun s => φ (ps (sx t s))
  let Y := lc 15 y w
  have UU : HI (fun z => C*(U z*U z)) _ := (HI.sum univ fun i _ => HI.sum univ fun j _ => A (x i) (x j)).c (fun z => by simp only [U,← mul_sum,← sum_mul]) rfl
  --> UU : HI (fun z => C * (U z * U z)) (∑ i, ∑ i_1, ga b (x i) (x i_1))
  have US : HI (fun z => C*(U z*S z)) (∑ i, Um t (x i)) := (HI.sum univ fun i _ => HI.rs ns (sig t) fun s _ => A (ps (sx t s)) (x i)).c (fun z => by simp only [U,S,lc,sum_mul]; simp only [mul_sum]; sr) rfl
  have SS : HI (fun z => C*(S z*S z)) (sigs t) := (HI.rs ns (sig t) fun r _ => HI.rs ns (sig t) fun s _ => A (ps (sx t s)) (ps (sx t r))).c (fun z => by simp only [S,lc,sum_mul]; simp only [mul_sum]; sr) (by simp only [sigs,ga,ps,ptn,b])
  have YU : HI (fun z => C*(Y z*(U z-S z))) _ := (HI.rs 15 y fun k _ => (HI.sum univ fun j _ => B k (x j)).sub (HI.rs ns (sig t) fun s _ => B k (ps (sx t s)))).c (fun z => by
    --> z : Space
    --> ⊢ C * (Y z * (U z - S z)) = ∑ i ∈ range 15, y i * (∑ i_1, C * (w i z * φ (x i_1) z) - ∑ i_1 ∈ range ns, sig t i_1 * (C * (w i z * φ (ps (sx t i_1)) z)))
    simp only [Y,S,U,lc,sum_mul]; rw [mul_sum]; refine rc fun k _ => ?_; simp only [mul_sub,mul_sum]; congr 1 <;> sr) rfl
  --> YU : HI (fun z => C * (Y z * (U z - S z))) (∑ i ∈ range 15, y i * (∑ i_1, fm t (i / 3) (f3 i) (x i_1) - ∑ i_1 ∈ range ns, sig t i_1 * fm t (i / 3) (f3 i) (ps (sx t i_1))))
  have YY : HI (fun z => C*(Y z*Y z)) _ := (HI.rs 15 y fun k _ => HI.rs 15 y fun l _ => D k l).c (fun z => by simp only [Y,lc,sum_mul]; simp only [mul_sum]; sr) rfl
  --> YY : HI (fun z => C * (Y z * Y z)) (∑ i ∈ range 15, y i * ∑ i_1 ∈ range 15, y i_1 * (ga (gx 3 t) (Nu (i / 3)) (Nu (i_1 / 3)) * ((0 + lam t * ((Nu (i_1 / 3)).ofLp (f3 i) - (Nu (i / 3)).ofLp (f3 i)) / 2) * (0 + lam t * ((Nu (i / 3)).ofLp (f3 i_1) - (Nu (i_1 / 3)).ofLp (f3 i_1)) / 2) + (lam t * lam t * if f3 i = f3 i_1 then 1 else 0) / (8 * gx 3 t))))
  have K : ∃ v, HI (fun z => C*(Y z*Y z)) v ∧ v≤kap t*∑ k ∈ range 15, y k*y k := ⟨_,YY,by
    --> ⊢ ∑ i ∈ range 15, y i * ∑ i_1 ∈ range 15, y i_1 * (ga (gx 3 t) (Nu (i / 3)) (Nu (i_1 / 3)) * ((0 + lam t * ((Nu (i_1 / 3)).ofLp (f3 i) - (Nu (i / 3)).ofLp (f3 i)) / 2) * (0 + lam t * ((Nu (i / 3)).ofLp (f3 i_1) - (Nu (i_1 / 3)).ofLp (f3 i_1)) / 2) + (lam t * lam t * if f3 i = f3 i_1 then 1 else 0) / (8 * gx 3 t))) ≤ kap t * ∑ k ∈ range 15, y k * y k
    rw [← sub_nonneg,mul_sum,← sum_sub_distrib]; refine ((H.2.2.2.2.2.2.2.2.2.2.2.2.2.2.2.2.1) t ht y).trans_eq (rc fun k u => ?_)
    --> k : ℕ;  u : k < 15  ⊢ (long)
    simp only [mul_sub (y k),sub_mul (y k*_),sum_sub_distrib]; congr 1
    --> ⊢ ∑ x ∈ range 15, y k * (kap t * dd k x) * y x = kap t * (y k * y k)
    · simp [dde,u]; /-> ⊢ y k * kap t * y k = kap t * (y k * y k) -/ ring
    rw [mul_sum]; refine rc fun l _ => ?_
    --> l : ℕ;  x✝ : l < 15  ⊢ (long)
    rw [gas]; simp only [ga,Nu,ps,ptn,dn,pta,f3,dde,Fin.mk.injEq]; ring⟩
  obtain ⟨v,YY,K⟩ := K
  --> v : ℝ;  YY : HI (fun z => C * (Y z * Y z)) v;  K : v ≤ kap t * ∑ k ∈ range 15, y k * y k
  have := (((((UU.sub (US.mul 2)).add SS).mul (q^2)).sub (YU.mul (2*q))).add YY).nn fun z => by linarith [mul_nonneg C0 (sq_nonneg (q*(U z-S z)-Y z))]
  --> this : 0 ≤ q ^ 2 * (∑ i, ∑ i_1, ga b (x i) (x i_1) - 2 * ∑ i, Um t (x i) + sigs t) - 2 * q * ∑ i ∈ range 15, y i * (∑ i_1, fm t (i / 3) (f3 i) (x i_1) - ∑ i_1 ∈ range ns, sig t i_1 * fm t (i / 3) (f3 i) (ps (sx t i_1))) + v
  simp only [mul_right_comm _ q (y _),← sum_mul,mul_comm (y _) (_-_),b] at this ⊢; linarith
lemma Wex {p} (h : Ts p) (o : ip p p=1) {t} (ht : t<nw) : 2*∑ i, ex p (fun x => Um t (x i))+2*∑ A ∈ range 5, ∑ m ∈ range 3, cK p t A m ≤
    S2 (fun i j => ex p fun x => ga (gx 3 t) (x i) (x j))+14+sigs t+kap t*∑ A ∈ range 5, ∑ m ∈ range 3, nK p A m := by
  obtain ⟨e,E⟩ := Wpt H ht
  --> e : ℕ → ℝ
  --> E : ∀ (x : Cf) (q : ℝ) (y : ℕ → ℝ), 2 * ∑ i, Um t (x i) * q ^ 2 + 2 * ∑ k ∈ range 15, (∑ j, fm t (k / 3) (f3 k) (x j) - e k) * q * y k ≤ ∑ i, ∑ j, ga (gx 3 t) (x i) (x j) * q ^ 2 + sigs t * (q * q) + kap t * ∑ k ∈ range 15, y k * y k
  have := (((HI.sum univ fun i _ => h.x (V:=fun x => Um t (x i)) (by fun_prop)).mul 2).add ((HI.sum (range 15) fun k _ => commK h (n:=no) (K:=KK (spc (k/3)) (k%3)) (uO (k/3)) (fun _ _ => by simp [KK]) (f:=fm t (k/3) (f3 k)) (by unfold fm Wk; fun_prop) (fuO _ _ _) (e k)).mul 2)).le
    (((HI.sum univ fun i _ => HI.sum univ fun j _ => h.x (V:=fun x => ga (gx 3 t) (x i) (x j)) (by unfold ga; fun_prop)).add ((hip h.l h.l).mul (sigs t))).add ((HI.sum (range 15) fun k _ => hKO h (k/3) (k%3)).mul (kap t))) fun x => E x (p x) fun k => KO p (k/3) (k%3) x
  --> this : ((2 * ∑ i, ex p fun x => Um t (x i)) + 2 * ∑ i ∈ range 15, fr no (KK (spc (i / 3)) (i % 3)) fun k l => gm p (fun y => fm t (i / 3) (f3 i) y * uo (i / 3) k y) (uo (i / 3) l)) ≤ (∑ i, ∑ i_1, ex p fun x => ga (gx 3 t) (x i) (x i_1)) + sigs t * ip p p + kap t * ∑ i ∈ range 15, nK p (i / 3) (i % 3)
  have R (f : ℕ → ℕ → ℝ) : ∑ A ∈ range 5, ∑ m ∈ range 3, f A m=∑ k ∈ range 15, f (k/3) (k%3) := by rw [srm 5 3]; /-> ⊢ ∑ A ∈ range 5, ∑ m ∈ range 3, f A m = ∑ p ∈ range 5, ∑ q ∈ range 3, f ((p * 3 + q) / 3) ((p * 3 + q) % 3) -/ exact rc fun _ _ => rc fun _ u => by simp only [dm u]
  have d (i) : ex p (fun x => ga (gx 3 t) (x i) (x i))=1 := by rw [← o]; /-> ⊢ (ex p fun x => ga (gx 3 t) (x i) (x i)) = ip p p -/ simp [ex,ga,ip,sq]
  have f (k) : f3 (k%3)=f3 k := by simp [f3]
  rw [R,R,S2e]; /-> ⊢ (2 * ∑ i, ex p fun x => Um t (x i)) + 2 * ∑ k ∈ range 15, cK p t (k / 3) (k % 3) ≤ ((∑ i, ∑ j, …) - ∑ i, ex p fun x => ga (gx 3 t) (x i) (x i)) + 14 + sigs t + kap t * ∑ k ∈ range 15, nK p (k / 3) (k % 3) -/ simpa [d,cK,f,o] using this
lemma Fu0 {A q} (a : A<5) (b : q<no) : Ff (fid 0 A q)=uo A q := by
  have f := (H.2.2.2.2.2.2.2.2.2.2.2.2.2.2.2.2.2.2.2.1) 0 two_pos A a q b
  --> f : nl ≤ fid 0 A q ∧ fid 0 A q < nF ∧ fk (fid 0 A q) = 0 ∧ fA (fid 0 A q) = A ∧ fp (fid 0 A q) = q
  funext x; unfold Ff FC; simp only [not_lt.2 f.1,f.2,if_true,if_false,Fu,lcs]
  --> x : Space
  --> ⊢ ∑ s ∈ range (cnt (spc A) q), lc Mp (fun j => if lid A (sid (spc A) q s) = j then LC (spc A) q s else 0) (ch 0) x = uo A q x
  refine rc fun k u => ?_
  --> k : ℕ;  u : k < cnt (spc A) q
  --> ⊢ lc Mp (fun j => if lid A (sid (spc A) q k) = j then LC (spc A) q k else 0) (ch 0) x = LC (spc A) q k * (fun k => lpr A (sid (spc A) q k)) k x
  have l := (H.2.2.2.2.2.2.2.2.2.2.2.2.2.2.2.2.2.1) A a _ (((H.2.2.2.2.2.2.2.2.2.2.2.2.2.1)).2.2.1 _ (((H.2.2.2.2.2.2.2.2.2.2.2.2.2.1)).2.2.2 A a) q b k u)
  --> l : lid A (sid (spc A) q k) < Mp ∧ ∀ k_1 < 3, fa k_1 (ix k_1 (lid A (sid (spc A) q k))) = lex (lx k_1 (sid (spc A) q k)) ∧ fc k_1 (ix k_1 (lid A (sid (spc A) q k))) = nx A k_1 ∧ fnn k_1 (ix k_1 (lid A (sid (spc A) q k))) = ln (lx k_1 (sid (spc A) q k))
  rw [lci l.1,chis l.2]; /-> ⊢ LC (spc A) q k * tp (fun k_1 => p1 (lex (lx (↑k_1) (sid (spc A) q k))) (sc (nx A ↑k_1)) (ln (lx (↑k_1) (sid (spc A) q k)))) x = … -/ rfl
lemma Fu1 {A q} (a : A<5) (b : q<no) : Ff (fid 1 A q)=lc nw (gc 3) fun t => lc 3 1 fun m => lc no (KK (spc A) m · q) fun k y => fm t A (f3 m) y*uo A k y := by
  have f := (H.2.2.2.2.2.2.2.2.2.2.2.2.2.2.2.2.2.2.2.1) 1 one_lt_two A a q b
  --> f : nl ≤ fid 1 A q ∧ fid 1 A q < nF ∧ fk (fid 1 A q) = 1 ∧ fA (fid 1 A q) = A ∧ fp (fid 1 A q) = q
  funext x; unfold Ff FC; simp only [not_lt.2 f.1,f.2,if_true,if_false,one_ne_zero,Fx,lcs]
  --> x : Space
  --> ⊢ ∑ x_1 ∈ range nw, ∑ x_2 ∈ range 3, ∑ x_3 ∈ range no, ∑ s ∈ range (cnt (spc A) x_3), lc Mp (fun j => if xid A x_1 x_2 (sid (spc A) x_3 s) = j then xc (spc A) q x_1 x_2 x_3 * LC (spc A) x_3 s else 0) (ch 0) x = lc nw (gc 3) (fun t => …) x
  conv_rhs => simp only [lc,uo,mul_sum]
  --> ⊢ … = ∑ x_1 ∈ range nw, ∑ x_2 ∈ range 3, ∑ x_3 ∈ range no, ∑ i ∈ range (cnt (spc A) x_3), gc 3 x_1 * (1 x_2 * (KK (spc A) x_2 x_3 q * (fm x_1 A (f3 x_2) x * (LC (spc A) x_3 i * lpr A (sid (spc A) x_3 i) x))))
  refine rc fun t u => rc fun m v => rc fun r w => rc fun k z => ?_
  --> t : ℕ;  u : t < nw;  m : ℕ;  v : m < 3;  r : ℕ;  w : r < no;  k : ℕ;  z : k < cnt (spc A) r
  --> ⊢ lc Mp (fun j => if xid A t m (sid (spc A) r k) = j then xc (spc A) q t m r * LC (spc A) r k else 0) (ch 0) x = gc 3 t * (1 m * (KK (spc A) m r q * (fm t A (f3 m) x * (LC (spc A) r k * lpr A (sid (spc A) r k) x))))
  trans xc (spc A) q t m r*LC (spc A) r k*(Wk (gx 3 t) (Nu A) (f3 m) x*lpr A (sid (spc A) r k) x)
  swap; simp only [xc,fm,Pi.one_apply]; /-> ⊢ gc 3 t * lam t / 2 * KK (spc A) m r q * LC (spc A) r k * (Wk (gx 3 t) (Nu A) (f3 m) x * lpr A (sid (spc A) r k) x) = gc 3 t * (1 * (KK (spc A) m r q * (lam t / 2 * Wk (gx 3 t) (Nu A) (f3 m) x * …))) -/ ring
  --> ⊢ … = xc (spc A) q t m r * LC (spc A) r k * (Wk (gx 3 t) (Nu A) (f3 m) x * lpr A (sid (spc A) r k) x)
  rcases (H.2.2.2.2.2.2.2.2.2.2.2.2.2.2.2.2.2.2.1) A a q b t u m v r w with e|e
  --> e : xc (spc A) q t m r = 0
  · simp [e,lc]
  --> e : ∀ k < cnt (spc A) r, xok A t m (sid (spc A) r k) = 1
  have e := e k z; simp only [xok] at e; split_ifs at e with l
  --> l : xid A t m (sid (spc A) r k) < Mp ∧ ∀ k_1 < 3, fa k_1 (ix k_1 (xid A t m (sid (spc A) r k))) = lex (lx k_1 (sid (spc A) r k)) + gx 3 t ∧ fc k_1 (ix k_1 (xid A t m (sid (spc A) r k))) = nx A k_1 ∧ fnn k_1 (ix k_1 (xid A t m (sid (spc A) r k))) = ln (lx k_1 (sid (spc A) r k)) + kd (m + 1) k_1
  --> e : 1 = 1
  rw [lci l.1,chis l.2,congrFun (wlp ..) x]; /-> ⊢ xc (spc A) q t m r * LC (spc A) r k * tp (fun k_1 => p1 (lex (lx (↑k_1) (sid (spc A) r k)) + gx 3 t) (sc (nx A ↑k_1)) (ln (lx (↑k_1) (sid (spc A) r k)) + kd (m + 1) ↑k_1)) x = xc (spc A) q t m r * LC (spc A) r k * tp (fun k_1 => p1 (lex (lx (↑k_1) (sid (spc A) r k)) + gx 3 t) (sc (nx A ↑k_1)) (ln (lx (↑k_1) (sid (spc A) r k)) + kd (↑(f3 m) + 1) ↑k_1)) x -/ simp only [f3,Nat.mod_eq_of_lt v]
lemma AMe {p} (h : Ts p) : fr nF AM (fun k l => gm p (Ff k) (Ff l))=∑ i ∈ range nF, ye i*gm p (Ff i) (Ff i)+∑ A ∈ range 5, fr no (AL (spc A)) (fun r t => gm p (uo A r) (uo A t))+∑ t ∈ range nw, gc 3 t*∑ A ∈ range 5, ∑ m ∈ range 3, cK p t A m := by
  have s4 (f : ℕ → ℕ → ℕ → ℕ → ℝ) (g : ℕ → ℕ → ℝ) : ∑ i ∈ range nF, ∑ j ∈ range nF, (∑ A ∈ range 5, ∑ q ∈ range no, f i j A q)*g i j=∑ A ∈ range 5, ∑ q ∈ range no, ∑ i ∈ range nF, ∑ j ∈ range nF, f i j A q*g i j := by
    simp only [sum_mul]; /-> ⊢ ∑ x ∈ range nF, ∑ x_1 ∈ range nF, ∑ x_2 ∈ range 5, ∑ i ∈ range no, f x x_1 x_2 i * g x x_1 = … -/ exact (rc fun _ _ => sc3 ..).trans (sc3 ..)
  have f0 {A q} (a : A<5) (b : q<no) := ((H.2.2.2.2.2.2.2.2.2.2.2.2.2.2.2.2.2.2.2.1) 0 two_pos A a q b).2.1
  --> f0 : ∀ {A q : ℕ}, A < 5 → q < no → fid 0 A q < nF
  have f1 {A q} (a : A<5) (b : q<no) := ((H.2.2.2.2.2.2.2.2.2.2.2.2.2.2.2.2.2.2.2.1) 1 one_lt_two A a q b).2.1
  --> f1 : ∀ {A q : ℕ}, A < 5 → q < no → fid 1 A q < nF
  rw [fr]; simp only [AM,Nat.cast_sum,Nat.cast_ite,Nat.cast_one,Nat.cast_zero,add_mul,sum_add_distrib,s4]; congr 1; congr 1
  --> ⊢ ∑ x ∈ range nF, ∑ x_1 ∈ range nF, (if x = x_1 then ye x else 0) * gm p (Ff x) (Ff x_1) = …
  · exact rc fun i u => by simp [u]
  --> ⊢ ∑ A ∈ range 5, ∑ q ∈ range no, ∑ i ∈ range nF, ∑ j ∈ range nF, (if fid 0 A q = i then ∑ q_1 ∈ range no, if fid 0 A q_1 = j then AL (spc A) q q_1 else 0 else 0) * gm p (Ff i) (Ff j) = …
  · refine rc fun A a => rc fun q b => ?_
    --> A : ℕ;  a : A < 5;  q : ℕ;  b : q < no
    --> ⊢ … = ∑ j ∈ range no, AL (spc A) q j * (fun r t => gm p (uo A r) (uo A t)) q j
    simp [f0 a b,sum_mul]; rw [sum_comm]; /-> ⊢ (∑ y ∈ range no, ∑ x ∈ range nF, if fid 0 A y = x then AL (spc A) q y * gm p (Ff (fid 0 A q)) (Ff x) else 0) = ∑ x ∈ range no, AL (spc A) q x * gm p (uo A q) (uo A x) -/ exact rc fun r c => by simp [f0 a c,Fu0 H a b,Fu0 H a c]
  --> ⊢ ∑ A ∈ range 5, ∑ q ∈ range no, ∑ i ∈ range nF, ∑ j ∈ range nF, (if fid 1 A q = i then if fid 0 A q = j then 1 else 0 else 0) * gm p (Ff i) (Ff j) = …
  · simp only [mul_sum (range 5)]; rw [sum_comm (s:=range nw)]; refine rc fun A a => ?_
    --> A : ℕ;  a : A < 5  ⊢ … = ∑ x ∈ range nw, gc 3 x * ∑ m ∈ range 3, cK p x A m
    trans ∑ q ∈ range no, gm p (Ff (fid 1 A q)) (uo A q)
    --> ⊢ … = ∑ q ∈ range no, gm p (Ff (fid 1 A q)) (uo A q)
    · exact rc fun q b => by simp [f0 a b,f1 a b,Fu0 H a b]
    --> ⊢ ∑ q ∈ range no, gm p (Ff (fid 1 A q)) (uo A q) = ∑ x ∈ range nw, gc 3 x * ∑ m ∈ range 3, cK p x A m
    rw [rc fun q b => by rw [Fu1 H a b,gml h (fun _ _ => oblc fun _ => oblc fun _ => fuO _ _ _ _) (uO A q)],sum_comm]
    --> ⊢ ∑ y ∈ range nw, ∑ x ∈ range no, gc 3 y * gm p (lc 3 1 fun x_1 => lc no (fun x_2 => KK (spc A) x_1 x_2 x) fun x y_1 => fm y A (f3 x_1) y_1 * uo A x y_1) (uo A x) = …
    refine rc fun t _ => ?_
    --> t : ℕ;  x✝ : t < nw
    --> ⊢ ∑ x ∈ range no, gc 3 t * gm p (lc 3 1 fun x_1 => lc no (fun x_2 => KK (spc A) x_1 x_2 x) fun x y => fm t A (f3 x_1) y * uo A x y) (uo A x) = gc 3 t * ∑ m ∈ range 3, cK p t A m
    simp only [← mul_sum,gml h (fun _ _ => oblc fun _ => fuO _ _ _ _) (uO A _),gml h (fun _ _ => fuO _ _ _ _) (uO A _),Pi.one_apply,one_mul]
    --> ⊢ gc 3 t * ∑ i ∈ range no, ∑ x ∈ range 3, ∑ k ∈ range no, KK (spc A) x k i * gm p (fun y => fm t A (f3 x) y * uo A k y) (uo A i) = gc 3 t * ∑ m ∈ range 3, cK p t A m
    congr 1; /-> ⊢ … = ∑ m ∈ range 3, cK p t A m -/ exact sc3 ..
lemma Vme (x) : Vm x=v0-∑ A ∈ range 5, Zn A*gs 0 ‖x-Nu A‖+∑ t ∈ range nw, gc 3 t*Um t x := by
  obtain ⟨a,b,c,d⟩ := (H.2.2.2.2.2.2.2.2.1)
  --> a : 0 < nV;  b : va 0 = 0
  --> c : ∀ A < 5, ∀ s < gn 0, vid A s < nV ∧ va (vid A s) = gx 0 s ∧ ∀ k < 3, vx (vid A s) k = nx A k
  --> d : ∀ w < nw, ∀ s < ns, wid w s < nV ∧ va (wid w s) = gx 3 w ∧ ∀ k < 3, vx (wid w s) k = sx w s k
  unfold Vm vc; simp only [lca,lcs,lci a]; rw [sub_eq_add_neg v0]; congr 1; congr 1
  --> ⊢ v0 * ga (va 0) (ps (vx 0)) x = v0
  · simp [b,ga]
  --> ⊢ ∑ x_1 ∈ range 5, ∑ s ∈ range (gn 0), lc nV (fun j => if vid x_1 s = j then -Zn x_1 * gc 0 s else 0) (fun t => ga (va t) (ps (vx t))) x = -…
  · simp only [gs,mul_sum,← sum_neg_distrib]; refine rc fun A u => rc fun s v => ?_
    --> A : ℕ;  u : A < 5;  s : ℕ;  v : s < gn 0
    --> ⊢ lc nV (fun j => if vid A s = j then -Zn A * gc 0 s else 0) (fun t => ga (va t) (ps (vx t))) x = -(Zn A * (gc 0 s * rexp (-gx 0 s * ‖x - Nu A‖ ^ 2)))
    obtain ⟨a,b,c⟩ := c A u s v; rw [lci a,b,pse c,ga,Nu]; /-> a : vid A s < nV;  b : va (vid A s) = gx 0 s;  c : ∀ k < 3, vx (vid A s) k = nx A k  ⊢ -Zn A * gc 0 s * rexp (-gx 0 s * ‖x - ps (nx A)‖ ^ 2) = -(Zn A * (gc 0 s * rexp (-gx 0 s * ‖x - ps (nx A)‖ ^ 2))) -/ ring
  --> ⊢ ∑ x_1 ∈ range nw, ∑ s ∈ range ns, lc nV (fun j => if wid x_1 s = j then gc 3 x_1 * sig x_1 s else 0) (fun t => ga (va t) (ps (vx t))) x = ∑ t ∈ range nw, gc 3 t * Um t x
  · refine rc fun A u => ?_
    --> A : ℕ;  u : A < nw
    --> ⊢ ∑ s ∈ range ns, lc nV (fun j => if wid A s = j then gc 3 A * sig A s else 0) (fun t => ga (va t) (ps (vx t))) x = gc 3 A * Um A x
    rw [Um,lc,mul_sum]; refine rc fun s v => ?_
    --> s : ℕ;  v : s < ns  ⊢ … = gc 3 A * (sig A s * ga (gx 3 A) (ps (sx A s)) x)
    obtain ⟨a,b,c⟩ := d A u s v; rw [lci a,b,pse c]; /-> a : wid A s < nV;  b : va (wid A s) = gx 3 A;  c : ∀ k < 3, vx (wid A s) k = sx A s k  ⊢ gc 3 A * sig A s * ga (gx 3 A) (ps (sx A s)) x = gc 3 A * (sig A s * ga (gx 3 A) (ps (sx A s)) x) -/ ring
lemma lower {p} (h : Ts p) (pa : Pauli 7 p) (o : ip p p=1) : ELO≤(molecule 14 7 nuclei).energy p := by
  have cV : Continuous Vm := by unfold Vm lc; /-> ⊢ Continuous fun x => ∑ i ∈ range nV, vc i * (fun t => ga (va t) (ps (vx t))) i x -/ fun_prop
  have O := oneb h (fun k _ => (Fh k).o) cV fun f k => one H k
  --> O : 0 ≤ ((tau * ∑ i, ∫ (x : Cf), kn i p x) + ∑ i, ex p fun x => Vm (x i)) + fr nF AM fun k l => gm p (Ff k) (Ff l)
  rw [AMe H h] at O
  --> O : 0 ≤ … + ((∑ i ∈ range nF, ye i * gm p (Ff i) (Ff i) + ∑ A ∈ range 5, fr no (AL (spc A)) fun r t => gm p (uo A r) (uo A t)) + ∑ t ∈ range nw, gc 3 t * ∑ A ∈ range 5, ∑ m ∈ range 3, cK p t A m)
  have P := rl fun i u => mul_le_mul_of_nonneg_left (pauli h pa o (Fh i).o) (((H.2.2.2.2.2.2.2.2.2.2.2.2.2.2.2.2.2.2.2.2.2.2.1)).1 i u)
  --> P : ∑ i ∈ range nF, ye i * gm p (Ff i) (Ff i) ≤ ∑ i ∈ range nF, ye i * (2 * ip (Ff i) (Ff i))
  have L := rl fun A u => loc H h pa o (A:=A) u
  --> L : ∑ i ∈ range 5, ((fr no (AL (spc i)) fun r t => gm p (uo i r) (uo i t)) - Ys (spc i) 0 0 + kapT / 2 * ∑ m ∈ range 3, nK p i m) ≤ ∑ i ∈ range 5, 1 / 2 * S2 fun i_1 j => ex p fun x => (Wt i (x i_1, x j))⁻¹
  have W := rl (n:=nw) fun t u => mul_le_mul_of_nonneg_left (Wex H h o u) ((H.2.1) 3 (by omega) t u).1
  --> W : ∑ i ∈ range nw, gc 3 i * ((2 * ∑ i_1, ex p fun x => Um i (x i_1)) + 2 * ∑ A ∈ range 5, ∑ m ∈ range 3, cK p i A m) ≤ ∑ i ∈ range nw, gc 3 i * ((S2 fun i_1 j => ex p fun x => ga (gx 3 i) (x i_1) (x j)) + 14 + sigs i + kap i * ∑ A ∈ range 5, ∑ m ∈ range 3, nK p A m)
  have E := S2l fun i j n => ((HI.sum (range 5) fun A _ => h.x (V:=fun x => (Wt A (x i,x j))⁻¹) (((cWt A).comp (by fun_prop)).inv₀ fun _ => (Wt0 H _ _).ne')).add (HI.rs nw (gc 3) fun t _ => h.x (V:=fun x => ga (gx 3 t) (x i) (x j)) (by unfold ga; fun_prop))).ale (b:=ex p fun x => 1/‖x i-x j‖) (hi (hE2 H h n).1) ((aene i (LE2 i j) 0 (by simp [LE2,n])).mono fun x k => by
    --> i j : Fin 14;  n : j ≠ i;  x : Cf;  k : 0 < ‖(LE2 i j) x - 0‖
    --> ⊢ ∑ i_1 ∈ range 5, (Wt i_1 (x i, x j))⁻¹ * p x ^ 2 + ∑ i_1 ∈ range nw, gc 3 i_1 * (ga (gx 3 i_1) (x i) (x j) * p x ^ 2) ≤ (fun x => 1 / ‖x i - x j‖) x * p x ^ 2
    obtain ⟨a,b⟩ := grem H (norm_nonneg (x i-x j))
    --> a : 0 < rexp (bgr * ‖x i - x j‖ ^ 2) * gs 4 ‖x i - x j‖
    --> b : 0 < ‖x i - x j‖ → (rexp (bgr * ‖x i - x j‖ ^ 2) * gs 4 ‖x i - x j‖)⁻¹ + gs 3 ‖x i - x j‖ ≤ 1 / ‖x i - x j‖
    simp only [← mul_assoc,← sum_mul,← add_mul]
    --> ⊢ (∑ i_1 ∈ range 5, (Wt i_1 (x i, x j))⁻¹ + ∑ i_1 ∈ range nw, gc 3 i_1 * ga (gx 3 i_1) (x i) (x j)) * p x ^ 2 ≤ 1 / ‖x i - x j‖ * p x ^ 2
    refine mul_le_mul_of_nonneg_right (le_trans (add_le_add ?_ (by simp only [gas _ (x i)]; rfl)) (b (by simpa [LE2] using k))) (sq_nonneg _)
    --> ⊢ ∑ i_1 ∈ range 5, (Wt i_1 (x i, x j))⁻¹ ≤ (rexp (bgr * ‖x i - x j‖ ^ 2) * gs 4 ‖x i - x j‖)⁻¹
    simp only [Wt,mul_inv _ (1+_ : ℝ),← mul_sum]; /-> ⊢ … * ∑ i_1 ∈ range 5, (1 + eth * rexp (gth * ‖(1 / 2) • (x i + x j) - Nu i_1‖ ^ 2))⁻¹ ≤ (rexp (bgr * ‖x i - x j‖ ^ 2) * gs 4 ‖x i - x j‖)⁻¹ -/ exact mul_le_of_le_one_right (inv_pos.2 a).le (softm H _))
  --> E : (S2 fun i j => (∑ i_1 ∈ range 5, ex p fun x => (Wt i_1 (x i, x j))⁻¹) + ∑ i_1 ∈ range nw, gc 3 i_1 * ex p fun x => ga (gx 3 i_1) (x i) (x j)) ≤ S2 fun i j => ex p fun x => 1 / ‖x i - x j‖
  have Ss (n) (f : Fin 14 → Fin 14 → ℕ → ℝ) : S2 (fun i j => ∑ t ∈ range n, f i j t)=∑ t ∈ range n, S2 fun i j => f i j t := (sum_congr rfl fun _ _ => sum_comm).trans sum_comm
  have Sa (f g : Fin 14 → Fin 14 → ℝ) : S2 (fun i j => f i j+g i j)=S2 f+S2 g := by simp only [S2,sum_add_distrib]
  have Sm (c) (f : Fin 14 → Fin 14 → ℝ) : S2 (fun i j => c*f i j)=c*S2 f := by simp only [S2,mul_sum]
  simp only [Sa,Ss,Sm] at E
  --> E : ((∑ t ∈ range 5, S2 fun i j => ex p fun x => (Wt t (x i, x j))⁻¹) + ∑ x ∈ range nw, gc 3 x * S2 fun i j => ex p fun x_1 => ga (gx 3 x) (x_1 i) (x_1 j)) ≤ …
  have N (i) : tau*(∫ x, kn i p x)+ex p (fun x => Vm (x i))+∑ A ∈ range 5, Zn A*ex p (fun x => 1/‖x i-Nu A‖)≤(∫ x, kn i p x)+(v0+15*g0 0)+∑ t ∈ range nw, gc 3 t*ex p (fun x => Um t (x i)) := by
    have a := rl (n:=5) fun A _ => mul_le_mul_of_nonneg_left ((hEN H h i (Nu A)).2.trans_eq (by rw [exg h _ _ (by fun_prop),o])) (Zn0 A)
    --> a : (∑ i_1 ∈ range 5, Zn i_1 * ex p fun x => 1 / ‖x i - Nu i_1‖) ≤ ∑ i_1 ∈ range 5, Zn i_1 * ((g0 0 * 1 + ex p fun x => gs 0 ‖x i - Nu i_1‖) + 8 * eps 0 * ∫ (x : Cf), kn i p x)
    have b := (h.x (V:=fun x => Vm (x i)) (by fun_prop)).eq ((((hip h.l h.l).mul v0).sub (HI.rs 5 Zn fun A _ => h.x (V:=fun x => gs 0 ‖x i-Nu A‖) (by fun_prop))).add (HI.rs nw (gc 3) fun t _ => h.x (V:=fun x => Um t (x i)) (by fun_prop))) fun x => by simp only [Vme H,← mul_assoc,← sum_mul]; /-> x : Cf  ⊢ (v0 - ∑ A ∈ range 5, Zn A * gs 0 ‖x i - Nu A‖ + ∑ t ∈ range nw, gc 3 t * Um t (x i)) * p x ^ 2 = v0 * p x * p x - (∑ i_1 ∈ range 5, Zn i_1 * gs 0 ‖x i - Nu i_1‖) * p x ^ 2 + (∑ i_1 ∈ range nw, gc 3 i_1 * Um i_1 (x i)) * p x ^ 2 -/ ring
    --> b : (ex p fun x => Vm (x i)) = (v0 * ip p p - ∑ i_1 ∈ range 5, Zn i_1 * ex p fun x => gs 0 ‖x i - Nu i_1‖) + ∑ i_1 ∈ range nw, gc 3 i_1 * ex p fun x => Um i_1 (x i)
    have c : ∑ A ∈ range 5, Zn A=15 := by norm_num [sum_range_succ,Zn]
    simp only [mul_add,sum_add_distrib,← sum_mul,c,o] at a b
    --> a : … ≤ (15 * (g0 0 * 1) + ∑ x ∈ range 5, Zn x * ex p fun x_1 => gs 0 ‖x_1 i - Nu x‖) + 15 * (8 * eps 0 * ∫ (x : Cf), kn i p x)
    --> b : (ex p fun x => Vm (x i)) = (v0 * 1 - …) + …
    have := mul_le_mul_of_nonneg_right ((H.2.2.2.2.2.2.2.2.2.2.2.1)).2.2.1 ((h.k i).nn fun x => by simp only [kn,← sq]; /-> x : Cf  ⊢ 0 ≤ 1 / 2 * ∑ x_1, Dn i x_1 p x ^ 2 -/ positivity)
    --> this : (tau + 120 * eps 0) * ∫ (x : Cf), kn i p x ≤ 1 * ∫ (x : Cf), kn i p x
    linarith
  have N := sum_le_sum (s:=univ) fun i _ => N i
  --> N : ∑ i, … ≤ ∑ i, (… + …)
  simp only [sum_add_distrib] at N; rw [sum_comm (t:=range nw)] at N
  --> N : (((∑ x, tau * ∫ (x_1 : Cf), kn x p x_1) + ∑ x, ex p fun x_1 => Vm (x_1 x)) + ∑ x, ∑ A ∈ range 5, Zn A * ex p fun x_1 => 1 / ‖x_1 x - Nu A‖) ≤ (∑ x, ∫ (x_1 : Cf), kn x p x_1) + (∑ x, v0 + ∑ x, 15 * g0 0) + ∑ y ∈ range nw, ∑ x, gc 3 y * ex p fun x_1 => Um y (x_1 x)
  rw [enE H h,o,ELO]
  --> ⊢ ENN - 14 * v0 - 210 * g0 0 - ∑ t ∈ range nw, gc 3 t * (7 + sigs t / 2) - ∑ A ∈ range 5, Ys (spc A) 0 0 - 2 * ∑ i ∈ range nF, ye i * FF i i ≤ (((∑ i, ∫ (x : Cf), kn i p x) + 1 / 2 * S2 fun i j => ex p fun x => 1 / ‖x i - x j‖) - ∑ i, ∑ A ∈ range 5, Zn A * ex p fun x => 1 / ‖x i - Nu A‖) + ENN * 1
  simp only [hFF,mul_add,mul_left_comm _ (2:ℝ),sum_add_distrib,sum_sub_distrib,← mul_assoc (gc 3 _) (kap _),← mul_sum,← sum_mul,kapT,sum_const,card_univ,Fintype.card_fin,nsmul_eq_mul,Nat.cast_ofNat,← mul_div_assoc (gc 3 _),← sum_div] at P L W N ⊢
  --> P : ∑ i ∈ range nF, ye i * gm p (Ff i) (Ff i) ≤ 2 * ∑ i ∈ range nF, ye i * FF i i
  --> L : (∑ x ∈ range 5, fr no (AL (spc x)) fun r t => gm p (uo x r) (uo x t)) - ∑ x ∈ range 5, Ys (spc x) 0 0 + (∑ t ∈ range nw, gc 3 t * kap t) / 2 * ∑ i ∈ range 5, ∑ m ∈ range 3, nK p i m ≤ 1 / 2 * ∑ i ∈ range 5, …
  --> W : (2 * ∑ i ∈ range nw, gc 3 i * ∑ i_1, ex p fun x => Um i (x i_1)) + 2 * ∑ i ∈ range nw, gc 3 i * … ≤ (∑ x ∈ range nw, gc 3 x * S2 fun i j => ex p fun x_1 => ga (gx 3 x) (x_1 i) (x_1 j)) + (∑ i ∈ range nw, gc 3 i) * 14 + ∑ x ∈ range nw, gc 3 x * sigs x + (∑ i ∈ range nw, gc 3 i * kap i) * …
  --> N : (((tau * ∑ i, ∫ (x : Cf), kn i p x) + ∑ x, ex p fun x_1 => Vm (x_1 x)) + …) ≤ (∑ i, ∫ (x : Cf), kn i p x) + (14 * v0 + 15 * (14 * g0 0)) + ∑ x ∈ range nw, gc 3 x * ∑ i, ex p fun x_1 => Um x (x_1 i)
  --> ⊢ ENN - 14 * v0 - 210 * g0 0 - ((∑ i ∈ range nw, gc 3 i) * 7 + (∑ i ∈ range nw, gc 3 i * sigs i) / 2) - ∑ A ∈ range 5, Ys (spc A) 0 0 - 2 * ∑ i ∈ range nF, ye i * FF i i ≤ …
  linarith
end
section
open Numerics
def ub (p : ℕ) := ch 0 (Mp+p)
def oz (a : ℕ) := lc nb (O0 a) ub
def vz (a : ℕ) := lc nO (GS a) oz
def orb (a : ℕ) := lc nb (OC a) ub
lemma lub (p) : L2 (ub p) := lch _
lemma loz (a) : L2 (oz a) := l2lc fun _ _ => lub _
lemma lvz (a) : L2 (vz a) := l2lc fun _ _ => loz _
lemma orL (a) : Lap (orb a) (lc nb (OC a) fun p => Dh (Mp+p)) := laplc _ fun _ _ => lap _
lemma ipv (b a) : ip (vz b) (oz a)=∑ j ∈ range nO, GS b j*OS j a := by
  rw [vz,iplc (fun _ _ => loz _) (loz _)]; refine rc fun j _ => congrArg _ ?_
  --> j : ℕ;  x✝ : j < nO  ⊢ ip (oz j) (oz a) = OS j a
  rw [oz,iplc (fun _ _ => lub _) (loz _)]; simp only [oz,iprc (fun _ _ => lub _) (lub _)]; /-> ⊢ ∑ x ∈ range nb, O0 j x * ∑ i ∈ range nb, O0 a i * ip (ub x) (ub i) = OS j a -/ simp only [OS,US,ip,ub,(hG0 ..).e]
lemma vze {a} (h : a<nO) {g} (l : L2 g) : ip g (vz a)=ip g (oz a)-∑ b ∈ range a, ip (vz b) (oz a)/GN b*ip g (vz b) := by
  have z {a i} (h : a< i) : GS a i=0 := by rw [GS,dde,if_neg h.ne,sum_eq_zero fun b k => if_pos ((mem_range.1 k).trans h),sub_zero]
  have e (i) : GS a i=dd a i-∑ b ∈ range a, ip (vz b) (oz a)/GN b*GS b i := by
    rw [GS]; congr 1; refine rc fun b _ => ?_; split_ifs with k; simp [z k]; /-> b : ℕ;  x✝ : b < a;  k : ¬b < i  ⊢ ((∑ j ∈ range nO, GS b j * OS j a) / ∑ j ∈ range nO, GS b j * OS j b) * GS b i = ip (vz b) (oz a) / GN b * GS b i -/ rw [ipv,GN]
  have i (b) : ip g (vz b)=_ := iprc (fun _ _ => loz _) l
  --> i : ∀ (b : ℕ), ip g (vz b) = ∑ i ∈ range nO, GS b i * ip g (oz i)
  simp only [i,e,sub_mul,sum_sub_distrib,sum_mul,mul_sum,mul_assoc]; rw [sum_comm]; /-> ⊢ ∑ x ∈ range nO, dd a x * ip g (oz x) - ∑ y ∈ range a, ∑ x ∈ range nO, ip (vz y) (oz a) / GN y * (GS y x * ip g (oz x)) = ip g (oz a) - ∑ x ∈ range a, ∑ i ∈ range nO, ip (vz x) (oz a) / GN x * (GS x i * ip g (oz i)) -/ simp [dde,h]
def Vu (y : Space) := ∑ A ∈ range 5, Zn A*gs 2 ‖y-Nu A‖
lemma bgs {α : Type} [MeasureSpace α] (f) {r : α → ℝ} (m : Measurable r) : Bd fun x => gs f (r x) := bdlc fun _ _ => bde (abs_nonneg _) m
lemma bVu {α : Type} [MeasureSpace α] {r : α → Space} (m : Measurable r) : Bd fun x => Vu (r x) := bdlc fun _ _ => bgs _ (by fun_prop)
lemma hUV (p q) : ip (fun y => Vu y*ub p y) (ub q)=UV p q :=
  ((HI.rs 5 Zn fun A _ => HI.rs (gn 2) (gc 2) fun t _ => hch 0 (Mp+p) 0 (Mp+q) (c:=gx 2 t) (abs_nonneg _) (nx A)).c (fun x => by simp only [Vu,gs,ub,ga,Nu,mul_sum,sum_mul]; sr) (by simp only [UV,kd0])).e
lemma g3 {p q b : ℝ} (hp : 0<p) (hq : 0<q) (hb : 0≤b) (P Q) : HI (fun y : Space × Space => ga b y.2 y.1*(ga p P y.1*ga q Q y.2)) (eA p q b*exp (-eB p q b*‖P-Q‖^2)) := by
  have I : Integrable fun y : Space × Space => ga b y.2 y.1*(ga p P y.1*ga q Q y.2) := ((hga hp P).prod (hga hq Q)).i.mul_of_top_right (bde hb (by fun_prop))
  have G {a b : ℝ} (h : 0<a+b) (A B) : ∫ x, ga a A x*ga b B x=ga (a*b/(a+b)) A B*√(π/(a+b))^3 := by simp only [gamul h,integral_const_mul,(hga h _).e]
  refine ⟨I,(integral_prod _ I).trans ?_⟩
  --> ⊢ ∫ (x : Space) (y : Space), ga b (x, y).2 (x, y).1 * (ga p P (x, y).1 * ga q Q (x, y).2) = eA p q b * rexp (-eB p q b * ‖P - Q‖ ^ 2)
  have e (y z) : ga b z y*(ga p P y*ga q Q z)=ga p P y*(ga q Q z*ga b y z) := by rw [gas]; /-> ⊢ ga b y z * (ga p P y * ga q Q z) = ga p P y * (ga q Q z * ga b y z) -/ ring
  simp only [e,integral_const_mul,G (add_pos_of_pos_of_nonneg hq hb)]; simp only [← mul_assoc,integral_mul_const]
  --> ⊢ (∫ (a : Space), ga p P a * ga (q * b / (q + b)) Q a) * √(π / (q + b)) ^ 3 = …
  rw [G (by positivity),gas]; simp only [eA,eB,ga,PI]; /-> ⊢ rexp (-(p * (q * b / (q + b)) / (p + q * b / (q + b))) * ‖P - Q‖ ^ 2) * √(π / (p + q * b / (q + b))) ^ 3 * √(π / (q + b)) ^ 3 = √(π / (q + b)) ^ 3 * √(π / (p + q * b / (q + b))) ^ 3 * rexp (-(p * (q * b / (q + b)) / (p + q * b / (q + b))) * ‖P - Q‖ ^ 2) -/ ring
lemma Gms (p q g e) : Gm p q g e=Gm q p g e := by simp only [Gm,mul_comm]
lemma Rts (p q) : Rt p q=Rt q p := by simp only [Rt,Gms p]
lemma Gme (g e) (B : ℕ → ℕ → ℝ) : ∑ k ∈ range ng, ci g k^e*qf nb B (OC (g*ng+k))=fr nb (Gm · · g e) B := by
  simp only [qf,fr,Gm,mul_sum,sum_mul]; rw [sc3]; /-> ⊢ ∑ a ∈ range nb, ∑ b ∈ range nb, ∑ i ∈ range ng, ci g i ^ e * (OC (g * ng + i) a * B a b * OC (g * ng + i) b) = ∑ x ∈ range nb, ∑ j ∈ range nb, ∑ i ∈ range ng, ci g i ^ e * (OC (g * ng + i) x * OC (g * ng + i) j) * B x j -/ sr
lemma Rte (B) : ∑ g ∈ range 7, fr nb (Gm · · g 2) B=fr nb Rt B := by simp only [fr,Rt,sum_mul]; /-> ⊢ ∑ g ∈ range 7, ∑ x ∈ range nb, ∑ x_1 ∈ range nb, Gm x x_1 g 2 * B x x_1 = ∑ x ∈ range nb, ∑ j ∈ range nb, ∑ i ∈ range 7, Gm x j i 2 * B x j -/ exact sc3 ..
lemma E2e : S4 nb (fun p q r s => (4*GJ p q r s+2*GK p q r s)*ERI p q r s)=∑ p ∈ range nb, ∑ r ∈ range (p+1), wt p r*E2 p r := by
  have e1 (p q r s) : ERI p q r s=ERI r s p q := by
    have a (a b c d t) : EA a b c d t=EA c d a b t ∧ EB a b c d t=EB c d a b t := by
      have hp := add_pos (pv (uex a)) (pv (uex b)); have hq := add_pos (pv (uex c)) (pv (uex d)); have hb : 0≤gx 1 t := abs_nonneg _
      --> hp : 0 < posv (uex a) + posv (uex b);  hq : 0 < posv (uex c) + posv (uex d)
      simp only [EA,EB,eA,eB,PI]; generalize posv (uex a)+posv (uex b)=p at *; generalize posv (uex c)+posv (uex d)=q at *
      --> p : ℝ;  hp : 0 < p;  q : ℝ;  hq : 0 < q
      --> ⊢ gc 1 t * (√(π / (q + gx 1 t)) ^ 3 * √(π / (p + q * gx 1 t / (q + gx 1 t))) ^ 3) = gc 1 t * (√(π / (p + gx 1 t)) ^ 3 * √(π / (q + p * gx 1 t / (p + gx 1 t))) ^ 3) ∧ -(p * (q * gx 1 t / (q + gx 1 t)) / (p + q * gx 1 t / (q + gx 1 t))) = -(q * (p * gx 1 t / (p + gx 1 t)) / (q + p * gx 1 t / (p + gx 1 t)))
      constructor
      --> ⊢ gc 1 t * (√(π / (q + gx 1 t)) ^ 3 * √(π / (p + q * gx 1 t / (q + gx 1 t))) ^ 3) = gc 1 t * (√(π / (p + gx 1 t)) ^ 3 * √(π / (q + p * gx 1 t / (p + gx 1 t))) ^ 3)
      · rw [← mul_pow,← mul_pow,← sqrt_mul (by positivity),← sqrt_mul (by positivity)]; congr 3; field_simp; /-> ⊢ q * (p + gx 1 t) + gx 1 t * p = (q + gx 1 t) * p + q * gx 1 t -/ ring
      --> ⊢ -(p * (q * gx 1 t / (q + gx 1 t)) / (p + q * gx 1 t / (q + gx 1 t))) = -(q * (p * gx 1 t / (p + gx 1 t)) / (q + p * gx 1 t / (p + gx 1 t)))
      · field_simp; /-> ⊢ -(gx 1 t * (q * (p + gx 1 t) + p * gx 1 t)) = -(gx 1 t * (p * (q + gx 1 t) + q * gx 1 t)) -/ ring
    simp only [ERI,a (ue p) (ue q),sub_sq_comm (PX p q _),mul_comm (PE p q)]
  have e2 (p q r s) : ERI p q r s=ERI q p r s := by simp only [ERI,PE,PX,EA,EB,sub_sq_comm (ux1 p _),add_comm,mul_comm]
  have e3 (p q r s) : ERI p q r s=ERI p q s r := by rw [e1,e2,e1]
  let f (p q r s) := (4*GJ p q r s+GK p q r s+GK p q s r)*ERI p q r s
  have f1 (p q r s) : f p q r s=f r s p q := by simp only [f,e1 p q,GK,GJ,Rts,Gms,mul_comm]
  have f2 (p q r s) : f p q r s=f q p r s := by simp only [f,e2 p q,GK,GJ,Rts,Gms,mul_comm]; ring
  trans S4 nb f
  --> ⊢ (S4 nb fun p q r s => (4 * GJ p q r s + 2 * GK p q r s) * ERI p q r s) = S4 nb f
  · apply add_right_cancel (b:=S4 nb fun p q r s => GK p q s r*ERI p q s r)
    --> ⊢ (… + S4 nb fun p q r s => GK p q s r * ERI p q s r) = S4 nb f + S4 nb fun p q r s => GK p q s r * ERI p q s r
    conv_rhs => rw [← s3 fun p q r s => GK p q r s*ERI p q r s]
    --> ⊢ … = S4 nb f + S4 nb fun p q r s => GK p q r s * ERI p q r s
    rw [S4a,S4a]; /-> ⊢ (S4 nb fun a b c d => (4 * GJ a b c d + 2 * GK a b c d) * ERI a b c d + GK a b d c * ERI a b d c) = S4 nb fun a b c d => f a b c d + GK a b c d * ERI a b c d -/ exact S4c fun p _ q _ r _ s _ => by simp only [f,e3 p q s r]; /-> p : ℕ;  x✝³ : p < nb;  q : ℕ;  x✝² : q < nb;  r : ℕ;  x✝¹ : r < nb;  s : ℕ;  x✝ : s < nb  ⊢ (4 * GJ p q r s + 2 * GK p q r s) * ERI p q r s + GK p q s r * ERI p q r s = (4 * GJ p q r s + GK p q r s + GK p q s r) * ERI p q r s + GK p q r s * ERI p q r s -/ ring
  --> ⊢ S4 nb f = ∑ p ∈ range nb, ∑ r ∈ range (p + 1), wt p r * E2 p r
  rw [S4,foldT _ _ fun p q => by simp only [f2 p q]]
  --> ⊢ ∑ a ∈ range nb, ∑ b ∈ range (a + 1), wt a b * ∑ c ∈ range nb, ∑ d ∈ range nb, f a b c d = …
  have k (p q) := foldT nb (f p q) fun r s => by rw [f1,f2,f1]
  --> k : ∀ (p q : ℕ), ∑ a ∈ range nb, ∑ b ∈ range nb, f p q a b = ∑ a ∈ range nb, ∑ b ∈ range (a + 1), wt a b * f p q a b
  simp only [k,mul_sum (range nb)]
  --> ⊢ ∑ x ∈ range nb, ∑ x_1 ∈ range (x + 1), ∑ i ∈ range nb, wt x x_1 * ∑ b ∈ range (i + 1), wt i b * f x x_1 i b = …
  rw [rc fun _ _ => sum_comm,foldT _ _ fun p r => by simp only [mul_sum,f1 p _ r]; rw [sum_comm]; /-> p r : ℕ  ⊢ ∑ y ∈ range (r + 1), ∑ x ∈ range (p + 1), wt p x * (wt r y * f r y p x) = ∑ x ∈ range (r + 1), ∑ i ∈ range (p + 1), wt r x * (wt p i * f r x p i) -/ sr]
  --> ⊢ ∑ a ∈ range nb, ∑ b ∈ range (a + 1), wt a b * ∑ x ∈ range (a + 1), wt a x * ∑ b_1 ∈ range (b + 1), wt b b_1 * f a x b b_1 = …
  exact rc fun p _ => rc fun r u => by rw [E2,if_pos (by omega)]
def Vt (x : Cf) := 1/2*S2 (fun i j => gs 1 ‖x i-x j‖)-∑ i, Vu (x i)
lemma bVt : Bd Vt := ((memLp_finset_sum _ fun i _ => memLp_finset_sum _ fun j _ => bgs 1 (by fun_prop)).const_mul _).sub (memLp_finset_sum _ fun i _ => bVu (by fun_prop))
lemma hex {p V} (l : L2 p) (b : Bd V) : HI (fun x => V x*p x^2) (ex p V) := hi (l.integrable_sq.mul_of_top_right b)
lemma exVt {p} (l : L2 p) (c) : ex p (fun x => Vt x+c)=1/2*S2 (fun i j => ex p fun x => gs 1 ‖x i-x j‖)-∑ i, ex p (fun x => Vu (x i))+c*ip p p :=
  (((((HI.sum univ fun i _ => HI.sum (univ.erase i) fun j _ => hex l (bgs 1 (r:=fun x : Cf => ‖x i-x j‖) (by fun_prop))).mul (1/2)).sub (HI.sum univ fun i _ => hex l (bVu (measurable_pi_apply i)))).add ((hip l l).mul c)).c (fun x => by simp only [Vt,S2,← sum_mul]; ring) rfl).e
variable (H : Facts)
include H
lemma vzo (a) : a<nO → (∀ b<a, ip (vz b) (vz a)=0) ∧ ip (vz a) (vz a)=GN a := by
  induction a using Nat.strong_induction_on with | _ a I => ?_
  --> I : ∀ m < a, m < nO → (∀ b < m, ip (vz b) (vz m) = 0) ∧ ip (vz m) (vz m) = GN m
  intro h
  --> h : a < nO
  have k (b) (l : b<a) : ip (vz b) (vz a)=0 := by
    rw [vze h (lvz b),sum_eq_single_of_mem b (mem_range.2 l),(I b l (by omega)).2,div_mul_cancel₀ _ (((H.2.2.2.2.2.2.2.2.2.2.2.2.2.2.2.2.2.2.2.2.2.2.2.2.1)).1 b (by omega)).ne',sub_self]
    --> ⊢ ∀ b_1 ∈ range a, b_1 ≠ b → ip (vz b_1) (oz a) / GN b_1 * ip (vz b) (vz b_1) = 0
    intro c u v; rw [mem_range] at u
    --> c : ℕ;  u : c < a;  v : c ≠ b  ⊢ ip (vz c) (oz a) / GN c * ip (vz b) (vz c) = 0
    rcases v.lt_or_gt with v|v
    --> v : c < b
    · rw [ipc (vz b),(I b l (by omega)).1 c v,mul_zero]
    --> v : b < c
    · rw [(I c u (by omega)).1 b v,mul_zero]
  exact ⟨k,by rw [vze h (lvz a),sum_eq_zero fun b u => by rw [ipc (vz a),k b (mem_range.1 u),mul_zero],sub_zero,ipv,GN]⟩
lemma orbo {a b} (u : a<nO) (v : b<nO) : ip (orb a) (orb b)=if a=b then 1 else 0 := by
  have e (a x) : orb a x=vz a x/√(GN a) := by simp only [orb,vz,oz,lc,OC,sum_div,sum_mul,mul_sum]; rw [sum_comm]; /-> ⊢ ∑ y ∈ range nO, ∑ x_1 ∈ range nb, GS a y * O0 y x_1 / √(GN a) * ub x_1 x = ∑ x_1 ∈ range nO, ∑ i ∈ range nb, GS a x_1 * (O0 x_1 i * ub i x) / √(GN a) -/ sr
  trans ip (vz a) (vz b)/(√(GN a)*√(GN b))
  --> ⊢ ip (orb a) (orb b) = ip (vz a) (vz b) / (√(GN a) * √(GN b))
  · simp only [ip,e,div_mul_div_comm,integral_div]
  --> ⊢ ip (vz a) (vz b) / (√(GN a) * √(GN b)) = if a = b then 1 else 0
  rcases lt_trichotomy a b with h|rfl|h
  --> h : a < b
  · simp [(vzo H b v).1 a h,h.ne]
  --> v : a < nO  ⊢ ip (vz a) (vz a) / (√(GN a) * √(GN a)) = if a = a then 1 else 0
  · have := ((H.2.2.2.2.2.2.2.2.2.2.2.2.2.2.2.2.2.2.2.2.2.2.2.2.1)).1 a u; /-> this : 0 < GN a -/ simp [(vzo H a u).2,this.le,this.ne']
  --> h : b < a
  · rw [ipc]; /-> ⊢ ip (vz b) (vz a) / (√(GN a) * √(GN b)) = if a = b then 1 else 0 -/ simp [(vzo H a u).1 b h,h.ne']
lemma hERI {p q r s} (a : p<nb) (b : q<nb) (c : r<nb) (d : s<nb) : HI (fun y : Space × Space => gs 1 ‖y.1-y.2‖*(ub p y.1*ub q y.1*(ub r y.2*ub s y.2))) (ERI p q r s) := by
  have P (p q) : 0<ea p+ea q := add_pos (pv _) (pv _)
  have e {p q} (a : p<nb) (b : q<nb) (x) : ub p x*ub q x=PE p q*ga (ea p+ea q) (pt (PX p q)) x := by
    rw [ub,ub,chg ((H.2.2.2.2.2.2.2.2.2.2.2.2.2.2.2.2.2.2.2.2.2.2.2.1) p a),chg ((H.2.2.2.2.2.2.2.2.2.2.2.2.2.2.2.2.2.2.2.2.2.2.2.1) q b),gamul (P p q)]; congr 1
    --> ⊢ ga (ea p * ea q / (ea p + ea q)) (ps (ux p)) (ps (ux q)) = PE p q
    · rw [gas]; /-> ⊢ ga (ea p * ea q / (ea p + ea q)) (ps (ux q)) (ps (ux p)) = PE p q -/ simp only [ga,ps,ptn,PE,ux1]
    --> ⊢ ga (ea p + ea q) ((ea p + ea q)⁻¹ • (ea p • ps (ux p) + ea q • ps (ux q))) x = ga (ea p + ea q) (pt (PX p q)) x
    · congr 1; ext k; simp [ps,pta,PX,ux1]; /-> k : Fin 3  ⊢ (ea p + ea q)⁻¹ * (ea p * sc (ux p ↑k)) + (ea p + ea q)⁻¹ * (ea q * sc (ux q ↑k)) = (ea p * sc (ux p ↑k) + ea q * sc (ux q ↑k)) / (ea p + ea q) -/ ring
  refine ((HI.rs (gn 1) (gc 1) fun t _ => g3 (P p q) (P r s) (b:=gx 1 t) (abs_nonneg _) (pt (PX p q)) (pt (PX r s))).mul (PE p q*PE r s)).c (fun y => ?_) (by simp only [ERI,EA,EB,ea,ptn,mul_assoc])
  --> y : Space × Space
  --> ⊢ … = PE p q * PE r s * ∑ i ∈ range (gn 1), gc 1 i * (ga (gx 1 i) y.2 y.1 * (ga (ea p + ea q) (pt (PX p q)) y.1 * ga (ea r + ea s) (pt (PX r s)) y.2))
  rw [e a b,e c d,gs,sum_mul,mul_sum]; simp only [ga]; /-> ⊢ ∑ i ∈ range (gn 1), gc 1 i * rexp (-gx 1 i * ‖y.1 - y.2‖ ^ 2) * (PE p q * rexp (-(ea p + ea q) * ‖y.1 - pt (PX p q)‖ ^ 2) * (PE r s * rexp (-(ea r + ea s) * ‖y.2 - pt (PX r s)‖ ^ 2))) = ∑ i ∈ range (gn 1), PE p q * PE r s * (gc 1 i * (rexp (-gx 1 i * ‖y.1 - y.2‖ ^ 2) * (rexp (-(ea p + ea q) * ‖y.1 - pt (PX p q)‖ ^ 2) * rexp (-(ea r + ea s) * ‖y.2 - pt (PX r s)‖ ^ 2)))) -/ sr
lemma enU {p} (h : Ts p) : (molecule 14 7 nuclei).energy p≤(1+52*eps 1)*(∑ i, ∫ x, kn i p x)+ex p fun x => Vt x+(ENN+91*g0 1) := by
  have A := S2l fun i j n => (hE2 H h n).2.trans_eq (by rw [exg h _ _ (by fun_prop)])
  --> A : (S2 fun i j => ex p fun x => 1 / ‖x i - x j‖) ≤ S2 fun i j => (g0 1 * ip p p + ex p fun x => gs 1 ‖x i - x j‖) + 8 * eps 1 * ∫ (x : Cf), kn i p x
  have B := sum_le_sum (s:=univ) fun (i : Fin 14) _ => (hex h.l (bVu (measurable_pi_apply i))).ale (b:=∑ A ∈ range 5, Zn A*ex p fun x => 1/‖x i-Nu A‖) (HI.rs 5 Zn fun A _ => hi (hEN H h i (Nu A)).1) ((ae_all_iff.2 fun A : ℕ => aene i (ContinuousLinearMap.proj i) (Nu A) (by simp)).mono fun x k => by
    --> i : Fin 14;  x✝ : i ∈ univ;  x : Cf;  k : ∀ (i_1 : ℕ), 0 < ‖(ContinuousLinearMap.proj i) x - Nu i_1‖
    --> ⊢ Vu (x i) * p x ^ 2 ≤ ∑ i_1 ∈ range 5, Zn i_1 * ((fun x => 1 / ‖x i - Nu i_1‖) x * p x ^ 2)
    rw [Vu,sum_mul]; refine rl fun A _ => ?_; rw [mul_assoc]; /-> A : ℕ;  x✝ : A < 5  ⊢ Zn A * (gs 2 ‖x i - Nu A‖ * p x ^ 2) ≤ Zn A * ((fun x => 1 / ‖x i - Nu A‖) x * p x ^ 2) -/ exact mul_le_mul_of_nonneg_left (mul_le_mul_of_nonneg_right (glo H (k A)) (sq_nonneg _)) (Zn0 A))
  --> B : (∑ i, ex p fun x => Vu (x i)) ≤ ∑ i, ∑ A ∈ range 5, Zn A * ex p fun x => 1 / ‖x i - Nu A‖
  rw [enE H h,exVt h.l]
  --> ⊢ (((∑ i, ∫ (x : Cf), kn i p x) + 1 / 2 * S2 fun i j => ex p fun x => 1 / ‖x i - x j‖) - ∑ i, ∑ A ∈ range 5, Zn A * ex p fun x => 1 / ‖x i - Nu A‖) + ENN * ip p p ≤ … + (((1 / 2 * S2 fun i j => ex p fun x => gs 1 ‖x i - x j‖) - ∑ i, ex p fun x => Vu (x i)) + (ENN + 91 * g0 1) * ip p p)
  simp only [S2,sum_add_distrib,sum_const,card_erase_of_mem (mem_univ _),card_univ,Fintype.card_fin,nsmul_eq_mul,← mul_sum,Nat.reduceSub,Nat.cast_ofNat] at A ⊢
  --> A : (∑ x, ∑ x_1 ∈ univ.erase x, ex p fun x_2 => 1 / ‖x_2 x - x_2 x_1‖) ≤ (14 * (13 * (g0 1 * ip p p)) + ∑ x, ∑ x_1 ∈ univ.erase x, ex p fun x_2 => gs 1 ‖x_2 x - x_2 x_1‖) + 13 * (8 * eps 1 * ∑ i, ∫ (x : Cf), kn i p x)
  --> ⊢ (((∑ i, ∫ (x : Cf), kn i p x) + 1 / 2 * ∑ x, ∑ x_1 ∈ univ.erase x, ex p fun x_2 => 1 / ‖x_2 x - x_2 x_1‖) - …) + ENN * ip p p ≤ … + (((1 / 2 * ∑ x, ∑ x_1 ∈ univ.erase x, ex p fun x_2 => gs 1 ‖x_2 x - x_2 x_1‖) - ∑ i, ex p fun x => Vu (x i)) + (ENN + 91 * g0 1) * ip p p)
  linarith
lemma upper {b} (hb : ∀ p, (molecule 14 7 nuclei).IsState p → b≤(molecule 14 7 nuclei).energy p) : b≤EHI := by
  let c (g : Fin 7) (k : Fin ng) := ci g k
  let φ (o : Fin 7 × Fin ng) := orb (o.1*ng+o.2)
  have hc (g) : ∑ k, c g k^2=1 := by
    have := ((H.2.2.2.2.2.2.2.2.2.2.2.2.2.2.2.2.2.2.2.2.2.2.2.2.1)).2 g g.2
    --> this : 0 < gnorm ↑g
    simp only [c,ci,div_pow,sq_sqrt this.le,← sum_div]; /-> ⊢ (∑ i, gem ↑g ↑i ^ 2) / gnorm ↑g = 1 -/ rw [div_eq_one_iff_eq this.ne',gnorm,sum_range]
  have h1 (o) : H1 (φ o) := (orL _).h
  have ho (o) := (h1 o).o
  --> ho : ∀ (o : Fin 7 × Fin ng), Ob (φ o)
  have hon (a b) : ip (φ a) (φ b)=if a=b then 1 else 0 := by
    have l (a : Fin 7 × Fin ng) : a.1*ng+a.2<nO := by unfold nO; /-> ⊢ ↑a.1 * ng + ↑a.2 < 7 * ng -/ nlinarith [a.1.2,a.2.2]
    rw [orbo H (l a) (l b)]; refine if_congr ⟨fun e => ?_,fun e => by rw [e]⟩ rfl rfl
    --> e : ↑a.1 * ng + ↑a.2 = ↑b.1 * ng + ↑b.2  ⊢ a = b
    have u := dm a.2.2 a.1; have v := dm b.2.2 b.1; rw [e] at u; /-> u : (↑b.1 * ng + ↑b.2) / ng = ↑a.1 ∧ (↑b.1 * ng + ↑b.2) % ng = ↑a.2;  v : (↑b.1 * ng + ↑b.2) / ng = ↑b.1 ∧ (↑b.1 * ng + ↑b.2) % ng = ↑b.2 -/ ext <;> omega
  let p := wf c fun _ => φ
  have l : L2 p := wfl c fun _ => ho
  have d (i k) : L2 (Dn i k p) := by
    rw [wfd c h1]; refine wfl c fun l o => ?_; unfold rp; split_ifs
    --> l : Fin 14;  o : Fin 7 × Fin ng;  h✝ : l = i  ⊢ Ob ((fun o => pd k (φ o)) o)
    exacts [⟨((h1 o).s.continuous_fderiv (by simp)).clm_apply continuous_const,(h1 o).p k⟩,ho o]
  have C := cutoff (p:=p) (τ:=1+52*eps 1) (V:=fun x => Vt x+(ENN+91*g0 1-b)) (ContDiff.sum fun _ _ => ContDiff.sum fun _ _ => contDiff_const.mul (contDiff_prod fun l _ => (h1 _).s.comp (contDiff_apply ℝ Space l))) l d (wfp c φ) (bVt.add (memLp_top_const _)) fun q h pa => by
    --> q : Cf → ℝ;  h : Ts q;  pa : Pauli 7 q
    --> ⊢ 0 ≤ ((1 + 52 * eps 1) * ∑ i, ∫ (x : Cf), kn i q x) + ex q fun x => Vt x + (ENN + 91 * g0 1 - b)
    by_cases z : q=fun _ => 0
    --> z : q = fun x => 0
    · simp [z,kn,Dn,ex]
    --> z : ¬q = fun x => 0
    obtain ⟨x,z⟩ := Function.ne_iff.1 z
    --> x : Cf;  z : q x ≠ 0
    have n : 0< ip q q := (h.s.continuous.mul h.s.continuous).integral_pos_of_hasCompactSupport_nonneg_nonzero h.c.mul_left (fun _ => mul_self_nonneg _) (mul_self_ne_zero.2 z)
    let t := (√(ip q q))⁻¹
    have t2 : t^2*ip q q=1 := by simp [t,n.le,n.ne']
    have T : Ts fun x => t*q x := ⟨contDiff_const.mul h.s,h.c.mul_left⟩
    have A := (hb _ ⟨T.s,T.c,fun i j u v x => by simp [pa i j u v],by simp only [mul_pow,integral_const_mul]; simpa only [ip,sq] using t2⟩).trans (enU H T)
    --> A : b ≤ ((1 + 52 * eps 1) * ∑ i, ∫ (x : Cf), kn i (fun x => t * q x) x) + ex (fun x => t * q x) fun x => Vt x + (ENN + 91 * g0 1)
    have k (i x) : kn i (fun x => t*q x) x=t^2*kn i q x := by simp [kn,Dn,fderiv_const_mul (h.s.differentiable (by simp) x),Fin.sum_univ_three]; ring
    have e (V) : ex (fun x => t*q x) V=t^2*ex q V := by simp only [ex,mul_pow,mul_left_comm (V _),integral_const_mul]
    simp only [k,e,integral_const_mul,← mul_sum,exVt h.l] at A ⊢
    --> A : b ≤ (1 + 52 * eps 1) * (t ^ 2 * ∑ i, ∫ (a : Cf), kn i q a) + t ^ 2 * (((1 / 2 * S2 fun i j => ex q fun x => gs 1 ‖x i - x j‖) - ∑ i, ex q fun x => Vu (x i)) + (ENN + 91 * g0 1) * ip q q)
    --> ⊢ 0 ≤ … + (((1 / 2 * S2 fun i j => ex q fun x => gs 1 ‖x i - x j‖) - ∑ i, ex q fun x => Vu (x i)) + (ENN + 91 * g0 1 - b) * ip q q)
    apply le_of_mul_le_mul_left _ (show 0<t^2 by positivity); /-> ⊢ t ^ 2 * 0 ≤ t ^ 2 * (… + …) -/ linear_combination A+b*t2
  --> C : 0 ≤ ((1 + 52 * eps 1) * ∑ i, ∫ (x : Cf), kn i p x) + ex p fun x => Vt x + (ENN + 91 * g0 1 - b)
  rw [exVt l] at C
  --> C : 0 ≤ … + (((1 / 2 * S2 fun i j => ex p fun x => gs 1 ‖x i - x j‖) - ∑ i, ex p fun x => Vu (x i)) + (ENN + 91 * g0 1 - b) * ip p p)
  have R (B) : ∑ g : Fin 7, ∑ k : Fin ng, c g k^2*qf nb B (OC (g*ng+k))=fr nb Rt B := by rw [← Rte]; /-> ⊢ ∑ g, ∑ k, c g k ^ 2 * qf nb B (OC (↑g * ng + ↑k)) = ∑ g ∈ range 7, fr nb (fun x1 x2 => Gm x1 x2 g 2) B -/ simp only [← Gme,sum_range,c]
  have N := ((hip l l).mul 14).eq (wf1 hc ho hon (fun o => (ho o).l) fun o => (ho o).l) fun x => by simp [rps,p]
  --> N : 14 * ip p p = ↑(#GG) * (2 * ∑ g, ∑ k, c g k ^ 2 * ip (φ (g, k)) (φ (g, k)))
  have N : ip p p=GG.card := by simp [hon,hc] at N; /-> N : 14 * ip p p = ↑(#GG) * (2 * 7) -/ linarith
  have K : ∑ i, ∫ x, kn i p x=GG.card*(2*fr nb Rt fun p q => DS (Mp+p) (Mp+q)) := by
    refine ((HI.sum univ fun i _ => hi (f:=kn i p) ((HI.sum univ fun k _ => hip (d i k) (d i k)).mul (1/2)).i).eq ((HI.sum univ fun k _ => wf1 hc ho hon (fun o => (h1 o).p k) fun o => (h1 o).p k).mul (1/2)) fun x => ?_).trans ?_
    --> x : Cf
    --> ⊢ ∑ i, kn i p x = 1 / 2 * ∑ i, ∑ i_1, wf c (rp φ (fun o => pd i (φ o)) i_1) x * wf c (rp φ (fun o => pd i (φ o)) i_1) x
    · simp only [kn,p,wfd c h1,← mul_sum]; /-> ⊢ 1 / 2 * ∑ i, ∑ x_1, wf c (rp φ (fun o => pd x_1 (φ o)) i) x * wf c (rp φ (fun o => pd x_1 (φ o)) i) x = … -/ rw [sum_comm]
    --> ⊢ 1 / 2 * ∑ i, ↑(#GG) * (2 * ∑ g, ∑ k, c g k ^ 2 * ip (pd i (φ (g, k))) (pd i (φ (g, k)))) = …
    have e (a) : qf nb (fun p q => DS (Mp+p) (Mp+q)) (OC a)=Ki (orb a) (orb a) := by rw [(orL a).e _ (orL a).h,orb,ipll (fun _ => (lap _).l) lub]; /-> ⊢ qf nb (fun p q => DS (Mp + p) (Mp + q)) (OC a) = qf nb (fun a b => ip (Dh (Mp + a)) (ub b)) (OC a) -/ simp only [ip,ub,(hDS ..).e]
    rw [← R]; simp only [e,Ki,Fin.sum_univ_three,mul_sum,← sum_add_distrib,φ]; sr
  have V : ∑ i, ex p (fun x => Vu (x i))=GG.card*(2*fr nb Rt UV) := by
    have bv : Bd Vu := bVu measurable_id
    refine ((HI.sum univ fun i _ => hex l (bVu (measurable_pi_apply i))).eq (wf1 hc ho hon (fun o => bdl bv (ho o).l) fun o => (ho o).l) fun x => sum_congr rfl fun i _ => ?_).trans ?_
    --> x : Cf;  i : Fin 14;  x✝ : i ∈ univ
    --> ⊢ Vu (x i) * p x ^ 2 = wf c (rp φ (fun o x => Vu x * φ o x) i) x * wf c (rp φ φ i) x
    · rw [sq,← mul_assoc]; simp only [p]; rw [← rps φ i]; congr 1; /-> ⊢ Vu (x i) * wf c (rp φ φ i) x = wf c (rp φ (fun o x => Vu x * φ o x) i) x -/ simp only [wfr,ASm,mul_assoc]
    --> ⊢ ↑(#GG) * (2 * ∑ g, ∑ k, c g k ^ 2 * ip (fun x => Vu x * φ (g, k) x) (φ (g, k))) = ↑(#GG) * (2 * fr nb Rt UV)
    have e (a) : (fun y => Vu y*orb a y)=lc nb (OC a) fun p y => Vu y*ub p y := by funext y; simp only [orb,lc,mul_sum]; /-> y : Space  ⊢ ∑ i ∈ range nb, Vu y * (OC a i * ub i y) = ∑ x ∈ range nb, OC a x * (Vu y * ub x y) -/ sr
    rw [← R]; simp only [φ,e]; /-> ⊢ ↑(#GG) * (2 * ∑ x, ∑ x_1, c x x_1 ^ 2 * ip (lc nb (OC (↑x * ng + ↑x_1)) fun p y => Vu y * ub p y) (orb (↑x * ng + ↑x_1))) = ↑(#GG) * (2 * ∑ g, ∑ k, c g k ^ 2 * qf nb UV (OC (↑g * ng + ↑k))) -/ simp only [orb,ipll (fun p => bdl bv (lub p)) lub,hUV]
  have E : S2 (fun i j => ex p fun x => gs 1 ‖x i-x j‖)=GG.card*S4 nb fun p q r s => (4*GJ p q r s+2*GK p q r s)*ERI p q r s := by
    refine (wf2 hc ho hon (V:=fun y => gs 1 ‖y.1-y.2‖) (bgs _ (by fun_prop)) fun i j => bgs _ (by fun_prop)).eq ((HI.sum _ fun p u => HI.sum _ fun q v => HI.sum _ fun r w => HI.rs _ _ fun s z => hERI H (mem_range.1 u) (mem_range.1 v) (mem_range.1 w) z).mul _) fun ⟨y,z⟩ => ?_
    --> x✝ : Space × Space;  y z : Space  ⊢ (long)
    have e (e g y z) : ∑ k, c g k^e*(φ (g,k) y*φ (g,k) z)=fr nb (Gm · · g e) fun p q => ub p y*ub q z := by
      rw [← Gme,sum_range]; refine sum_congr rfl fun k _ => congrArg _ ?_; simp only [φ,orb,lc,sum_mul_sum,qf]; /-> k : Fin ng;  x✝ : k ∈ univ  ⊢ ∑ i ∈ range nb, ∑ j ∈ range nb, OC (↑g * ng + ↑k) i * ub i y * (OC (↑g * ng + ↑k) j * ub j z) = ∑ x ∈ range nb, ∑ x_1 ∈ range nb, OC (↑g * ng + ↑k) x * (ub x y * ub x_1 z) * OC (↑g * ng + ↑k) x_1 -/ sr
    have e' := e 1; simp only [pow_one] at e'
    --> e' : ∀ (g : Fin 7) (y z : Space), ∑ x, c g x * (φ (g, x) y * φ (g, x) z) = fr nb (fun x1 x2 => Gm x1 x2 (↑g) 1) fun p q => ub p y * ub q z
    --> ⊢ (long)
    have r := Rte; simp only [sum_range] at r
    --> r : ∀ (B : ℕ → ℕ → ℝ), ∑ i, fr nb (fun x1 x2 => Gm x1 x2 (↑i) 2) B = fr nb Rt B  ⊢ (long)
    have m (A B C D) : fr nb A B*fr nb C D=S4 nb fun p q r s => A p q*B p q*(C r s*D r s) := by simp only [fr,S4,sum_mul]; /-> ⊢ ∑ x ∈ range nb, ∑ i ∈ range nb, A x i * B x i * ∑ i ∈ range nb, ∑ j ∈ range nb, C i j * D i j = ∑ x ∈ range nb, ∑ x_1 ∈ range nb, ∑ x_2 ∈ range nb, ∑ x_3 ∈ range nb, A x x_1 * B x x_1 * (C x_2 x_3 * D x_2 x_3) -/ simp only [mul_sum]
    have m2 (A B) : fr nb A B^2=S4 nb fun p q r s => A p r*B p r*(A q s*B q s) := by rw [sq,m,s2]
    have sb (f g) : S4 nb f-S4 nb g=S4 nb fun a b c d => f a b c d-g a b c d := by simp only [S4,sum_sub_distrib]
    simp only [e,e',r,mul_assoc (4:ℝ),m,m2]
    rw [← S4]; simp only [Fin.sum_univ_seven,S4m,S4a,sb]
    refine S4c fun p _ q _ r _ s _ => ?_
    --> l : L2 p✝;  d : ∀ (i : Fin 14) (k : Fin 3), L2 (Dn i k p✝)
    --> C : 0 ≤ ((1 + 52 * eps 1) * ∑ i, ∫ (x : Cf), kn i p✝ x) + (((1 / 2 * S2 fun i j => ex p✝ fun x => gs 1 ‖x i - x j‖) - ∑ i, ex p✝ fun x => Vu (x i)) + (ENN + 91 * g0 1 - b) * ip p✝ p✝)
    --> N✝ : 14 * ip p✝ p✝ = ↑(#GG) * (2 * ∑ g, ∑ k, c g k ^ 2 * ip (φ (g, k)) (φ (g, k)))
    --> N : ip p✝ p✝ = ↑(#GG)
    --> K : ∑ i, ∫ (x : Cf), kn i p✝ x = ↑(#GG) * (2 * fr nb Rt fun p q => DS (Mp + p) (Mp + q))
    --> V : (∑ i, ex p✝ fun x => Vu (x i)) = ↑(#GG) * (2 * fr nb Rt UV);  p : ℕ;  x✝³ : p < nb;  q : ℕ
    --> x✝² : q < nb;  r : ℕ;  x✝¹ : r < nb;  s : ℕ;  x✝ : s < nb  ⊢ (long)
    simp only [GK,GJ,sum_range,Fin.sum_univ_seven]; ring
  have G : (0:ℝ)<GG.card := Nat.cast_pos.2 (card_pos.2 ⟨1,mG.2 fun _ => Iff.rfl⟩)
  rw [N,K,V,E,E2e] at C; apply le_of_mul_le_mul_left _ G
  --> C : 0 ≤ (1 + 52 * eps 1) * (↑(#GG) * (2 * fr nb Rt fun p q => DS (Mp + p) (Mp + q))) + (1 / 2 * (↑(#GG) * ∑ p ∈ range nb, ∑ r ∈ range (p + 1), wt p r * E2 p r) - ↑(#GG) * (2 * fr nb Rt UV) + (ENN + 91 * g0 1 - b) * ↑(#GG))
  --> ⊢ ↑(#GG) * b ≤ ↑(#GG) * EHI
  simp only [fr,EHI] at C ⊢; linarith
lemma both : ELO≤quantity ∧ quantity≤EHI := by
  have L : ∀ e ∈ (molecule 14 7 nuclei).energy '' {p | (molecule 14 7 nuclei).IsState p}, ELO≤e := by
    rintro _ ⟨p,⟨a,b,c,d⟩,rfl⟩; /-> p : (Fin 14 → Space) → ℝ;  a : ContDiff ℝ (↑⊤) p;  b : HasCompactSupport p;  c : (molecule 14 7 nuclei).Allowed p;  d : ∫ (x : Fin 14 → Space), p x ^ 2 = 1  ⊢ ELO ≤ (molecule 14 7 nuclei).energy p -/ exact lower H ⟨a,b⟩ c (by simpa only [ip,sq] using d)
  refine ⟨le_csInf ?_ L,upper H fun p h => csInf_le ⟨_,L⟩ ⟨p,h,rfl⟩⟩
  --> ⊢ ((molecule 14 7 nuclei).energy '' {ψ | (molecule 14 7 nuclei).IsState ψ}).Nonempty
  by_contra n
  --> n : ¬((molecule 14 7 nuclei).energy '' {ψ | (molecule 14 7 nuclei).IsState ψ}).Nonempty  ⊢ False
  linarith [upper H (b:=EHI+1) fun p h => (n ⟨_,p,h,rfl⟩).elim]
end
end
theorem main : Facts → Claim (-40.7243) ∧ ¬Claim (-39.8585) := by
  intro H
  --> H : Facts
  have a := both H
  --> a : Numerics.ELO ≤ quantity ∧ quantity ≤ Numerics.EHI
  have b := (H.2.2.2.2.2.2.2.2.2.2.2.2.2.2.2.2.2.2.2.2.2.2.2.2.2.1)
  --> b : -40.7243 ≤ Numerics.ELO ∧ Numerics.EHI < -39.8585
  exact ⟨b.1.trans a.1,not_le.2 (a.2.trans_lt b.2)⟩
```
